# A small distortion of C₁₆H₂₉N₅O₇: bounds proved in Lean

## Problem

I want rigorous lower and upper bounds on the change in the ground-state energy of the peptide GSQL (C₁₆H₂₉N₅O₇) when the N21–H52 bond is stretched by about 0.3 bohr, in hartree. The number after an element's symbol is that nucleus's place in the list, counted from 1. The Hamiltonian is the nonrelativistic Coulomb one, with fixed point nuclei, and each energy includes their repulsion. The Lean file below gives their positions in bohr. Each energy is the infimum over states of every spin.

## Result

The exact value is between -17.35956 and 17.35610.

## The claim in Lean 4

```lean
import Mathlib

open MeasureTheory

abbrev Space := EuclideanSpace ℝ (Fin 3)

/-- `N` quantum particles: their masses, their potential energy, and a condition on their wave function. -/
structure Particles (N : ℕ) where
  mass : Fin N → ℝ
  potential : (Fin N → Space) → ℝ
  Allowed : ((Fin N → Space) → ℝ) → Prop

def Particles.IsState {N : ℕ} (S : Particles N) (ψ : (Fin N → Space) → ℝ) : Prop :=
  ContDiff ℝ (⊤ : ℕ∞) ψ ∧ HasCompactSupport ψ ∧ S.Allowed ψ ∧ ∫ x, ψ x ^ 2 = 1

noncomputable def kinetic {N : ℕ} (mass : Fin N → ℝ) (ψ : (Fin N → Space) → ℝ)
    (x : Fin N → Space) : ℝ :=
  ∑ i, ∑ k, fderiv ℝ ψ x (Pi.single i (EuclideanSpace.single k 1)) ^ 2 / (2 * mass i)

noncomputable def Particles.energy {N : ℕ} (S : Particles N) (ψ : (Fin N → Space) → ℝ) : ℝ :=
  ∫ x, (kinetic S.mass ψ x + S.potential x * ψ x ^ 2)

noncomputable def Particles.groundEnergy {N : ℕ} (S : Particles N) : ℝ :=
  sInf (S.energy '' {ψ | S.IsState ψ})

/-- The Pauli principle for electrons, of which the first `up` have spin up and the rest spin down. -/
def Pauli {N : ℕ} (up : ℕ) (ψ : (Fin N → Space) → ℝ) : Prop :=
  ∀ i j : Fin N, i ≠ j → (i.val < up ↔ j.val < up) → ∀ x, ψ (x ∘ Equiv.swap i j) = -ψ x

/-- The Coulomb energy of electrons at `x`, among nuclei given as (charge, position). -/
noncomputable def coulomb {N : ℕ} (nuclei : List (ℝ × Space)) (x : Fin N → Space) : ℝ :=
  ∑ i, ((∑ j ∈ Finset.Iio i, 1 / ‖x i - x j‖) - (nuclei.map fun n => n.1 / ‖x i - n.2‖).sum)

/-- The Coulomb repulsion of the nuclei, with each pair counted once. -/
noncomputable def nuclearRepulsion : List (ℝ × Space) → ℝ
  | [] => 0
  | n :: rest => (rest.map fun m => n.1 * m.1 / ‖n.2 - m.2‖).sum + nuclearRepulsion rest

/-- `N` electrons, `up` of them with spin up, among fixed nuclei. -/
noncomputable def molecule (N up : ℕ) (nuclei : List (ℝ × Space)) : Particles N where
  mass _ := 1
  potential x := coulomb nuclei x + nuclearRepulsion nuclei
  Allowed := Pauli up

/-- The same particles, with a further condition on their wave function. -/
def Particles.restrict {N : ℕ} (S : Particles N) (P : ((Fin N → Space) → ℝ) → Prop) : Particles N :=
  { S with Allowed := fun ψ => S.Allowed ψ ∧ P ψ }

/-- The same particles, with `V` added to their potential energy. -/
def Particles.perturb {N : ℕ} (S : Particles N) (V : (Fin N → Space) → ℝ) : Particles N :=
  { S with potential := fun x => S.potential x + V x }

/-- The energy levels, by the min-max principle. They are counted from 0, with multiplicity. -/
noncomputable def Particles.level {N : ℕ} (S : Particles N) (k : ℕ) : ℝ :=
  sInf {E | ∃ ψ : Fin (k + 1) → (Fin N → Space) → ℝ, ∀ c : Fin (k + 1) → ℝ, ∑ a, c a ^ 2 = 1 →
    S.IsState (∑ a, c a • ψ a) ∧ S.energy (∑ a, c a • ψ a) ≤ E}

noncomputable def mean {N : ℕ} (f ψ : (Fin N → Space) → ℝ) : ℝ :=
  ∫ x, f x * ψ x ^ 2

/-- The value of `A` in the ground state, or its least value if there are several: the lower limit of
`A ψ` as the energy of `ψ` tends to the lowest. -/
noncomputable def Particles.groundValue {N : ℕ} (S : Particles N) (A : ((Fin N → Space) → ℝ) → ℝ) : ℝ :=
  sSup {a | ∃ ε > 0, ∀ ψ, S.IsState ψ → S.energy ψ ≤ S.groundEnergy + ε → a ≤ A ψ}

noncomputable def moved : List (ℝ × Space) :=
  [(6, !₂[3.553, 8.463, 6.383]), (6, !₂[1.039, 7.086, 6.015]), (6, !₂[-0.102, 6.377, 8.568]),
   (6, !₂[1.477, 4.747, 4.363]), (6, !₂[-0.933, 3.29, 3.66]), (7, !₂[-0.267, 0.993, 2.347]),
   (6, !₂[-1.569, -1.162, 2.711]), (8, !₂[-3.158, -1.412, 4.348]), (6, !₂[-0.807, -3.381, 0.997]),
   (6, !₂[0.737, -5.301, 2.519]), (6, !₂[-0.834, -6.643, 4.525]), (6, !₂[0.782, -8.48, 6.026]),
   (7, !₂[-0.512, -9.741, 7.836]), (8, !₂[3.012, -8.821, 5.655]), (7, !₂[0.63, -2.596, -1.188]),
   (6, !₂[-0.445, -1.856, -3.359]), (8, !₂[-2.681, -2.027, -3.851]), (6, !₂[1.428, -0.733, -5.26]),
   (6, !₂[2.291, 1.9, -4.348]), (8, !₂[3.538, 1.673, -1.984]), (7, !₂[0.133, -0.556, -7.641]),
   (6, !₂[1.28, 0.038, -9.835]), (8, !₂[3.515, 0.556, -9.957]), (6, !₂[-0.43, 0.03, -12.166]),
   (7, !₂[-3.067, -0.608, -11.839]), (6, !₂[-2.697, 4.916, 2.075]), (8, !₂[-3.933, 6.647, 2.861]),
   (8, !₂[-2.717, 4.225, -0.359]), (1, !₂[3.279, 10.167, 7.498]), (1, !₂[4.361, 9.005, 4.571]),
   (1, !₂[4.901, 7.257, 7.363]), (1, !₂[-0.27, 8.358, 5.044]), (1, !₂[1.018, 4.919, 9.488]),
   (1, !₂[-0.159, 8.022, 9.797]), (1, !₂[-2.023, 5.692, 8.343]), (1, !₂[2.717, 3.435, 5.366]),
   (1, !₂[2.43, 5.308, 2.616]), (1, !₂[-1.972, 2.742, 5.364]), (1, !₂[0.891, 1.182, 0.836]),
   (1, !₂[-2.559, -4.246, 0.307]), (1, !₂[1.519, -6.707, 1.227]), (1, !₂[2.32, -4.342, 3.435]),
   (1, !₂[-2.377, -7.686, 3.636]), (1, !₂[-1.67, -5.259, 5.807]), (1, !₂[0.421, -10.973, 8.944]),
   (1, !₂[-2.344, -9.4, 8.188]), (1, !₂[2.492, -2.261, -0.937]), (1, !₂[3.107, -1.938, -5.44]),
   (1, !₂[3.545, 2.679, -5.792]), (1, !₂[0.63, 3.128, -4.145]), (1, !₂[4.91, 2.861, -1.911]),
   (1, !₂[-2.0326, -1.0277, -7.5069]), (1, !₂[0.395, -1.292, -13.524]), (1, !₂[-0.303, 1.915, -13.008]),
   (1, !₂[-3.955, 0.637, -10.686]), (1, !₂[-3.279, -2.375, -11.13]), (1, !₂[-3.945, 5.221, -1.288])]

noncomputable def nuclei : List (ℝ × Space) :=
  [(6, !₂[3.553, 8.463, 6.383]), (6, !₂[1.039, 7.086, 6.015]), (6, !₂[-0.102, 6.377, 8.568]),
   (6, !₂[1.477, 4.747, 4.363]), (6, !₂[-0.933, 3.29, 3.66]), (7, !₂[-0.267, 0.993, 2.347]),
   (6, !₂[-1.569, -1.162, 2.711]), (8, !₂[-3.158, -1.412, 4.348]), (6, !₂[-0.807, -3.381, 0.997]),
   (6, !₂[0.737, -5.301, 2.519]), (6, !₂[-0.834, -6.643, 4.525]), (6, !₂[0.782, -8.48, 6.026]),
   … (13 more lines like those above)
   (1, !₂[-1.74, -0.964, -7.525]), (1, !₂[0.395, -1.292, -13.524]), (1, !₂[-0.303, 1.915, -13.008]),
   (1, !₂[-3.955, 0.637, -10.686]), (1, !₂[-3.279, -2.375, -11.13]), (1, !₂[-3.945, 5.221, -1.288])]

noncomputable def quantity : ℝ :=
  (molecule 216 108 moved).groundEnergy
    - (molecule 216 108 nuclei).groundEnergy

def Claim (bound : ℝ) : Prop :=
  bound ≤ quantity
```

## Numerical facts

These assertions were checked in ball arithmetic. The proof assumes them, as the proposition `Facts` about exact real numbers, with their definitions in the namespace `Numerics`. A body of `...` stands for an array in the certificate.

```python
# The coefficient of x^j exp(-w x² / 2) in the oscillator's normalised state n, of frequency w.
def qm_oscillator(w: Real, n: Nat, j: Nat) -> Real:
    return (sqrt(sqrt(w / pi) / factorial(n)) * sqrt(2 * w) ** j * choose(n, j)
        * prod(-real(2 * i + 1) for i in range((n - j) // 2))) if (n + j) % 2 == 0 else 0

def qm_choices(n: Nat, up: Nat) -> Nat:
    return n if n <= up else n - up

def qm_swap(a: Nat, b: Nat, i: Nat) -> Nat:
    return b if i == a else a if i == b else i

# The number of permutations of n electrons that keep each one's spin.
def qm_perms(n: Nat, up: Nat) -> Nat:
    return 1 if n == 0 else qm_choices(n, up) * qm_perms(n - 1, up)

# Where the p-th of them sends i.
def qm_perm(n: Nat, up: Nat, p: Nat, i: Nat) -> Nat:
    w = qm_choices(n, up)
    return i if n == 0 else qm_swap(n - 1, n - 1 - p % w, qm_perm(n - 1, up, p // w, i))

def qm_perm_sign(n: Nat, up: Nat, p: Nat) -> Real:
    w = qm_choices(n, up)
    return 1 if n == 0 else (1 if p % w == 0 else -1) * qm_perm_sign(n - 1, up, p // w)

bits = 64
def nu0(m: Nat) -> Real:
    return real(6) if m == 0 else real(6) if m == 1 else real(6) if m == 2 else real(6) if m == 3 else real(6) if m == 4 else real(7) if m == 5 else real(6) if m == 6 else real(8) if m == 7 else real(6) if m == 8 else real(6) if m == 9 else real(6) if m == 10 else real(6) if m == 11 else real(7) if m == 12 else real(8) if m == 13 else real(7) if m == 14 else real(6) if m == 15 else real(8) if m == 16 else real(6) if m == 17 else real(6) if m == 18 else real(8) if m == 19 else real(7) if m == 20 else real(6) if m == 21 else real(8) if m == 22 else real(6) if m == 23 else real(7) if m == 24 else real(6) if m == 25 else real(8) if m == 26 else real(8) if m == 27 else real(1) if m == 28 else real(1) if m == 29 else real(1) if m == 30 else real(1) if m == 31 else real(1) if m == 32 else real(1) if m == 33 else real(1) if m == 34 else real(1) if m == 35 else real(1) if m == 36 else real(1) if m == 37 else real(1) if m == 38 else real(1) if m == 39 else real(1) if m == 40 else real(1) if m == 41 else real(1) if m == 42 else real(1) if m == 43 else real(1) if m == 44 else real(1) if m == 45 else real(1) if m == 46 else real(1) if m == 47 else real(1) if m == 48 else real(1) if m == 49 else real(1) if m == 50 else real(1) if m == 51 else real(1) if m == 52 else real(1) if m == 53 else real(1) if m == 54 else real(1) if m == 55 else real(1) if m == 56 else real(1) if m == 57 else real(0)
def nu1(m: Nat) -> Real:
    return real(3.553) if m == 0 else real(1.039) if m == 1 else real(-0.102) if m == 2 else real(1.477) if m == 3 else real(-0.933) if m == 4 else real(-0.267) if m == 5 else real(-1.569) if m == 6 else real(-3.158) if m == 7 else real(-0.807) if m == 8 else real(0.737) if m == 9 else real(-0.834) if m == 10 else real(0.782) if m == 11 else real(-0.512) if m == 12 else real(3.012) if m == 13 else real(0.63) if m == 14 else real(-0.445) if m == 15 else real(-2.681) if m == 16 else real(1.428) if m == 17 else real(2.291) if m == 18 else real(3.538) if m == 19 else real(0.133) if m == 20 else real(1.28) if m == 21 else real(3.515) if m == 22 else real(-0.43) if m == 23 else real(-3.067) if m == 24 else real(-2.697) if m == 25 else real(-3.933) if m == 26 else real(-2.717) if m == 27 else real(3.279) if m == 28 else real(4.361) if m == 29 else real(4.901) if m == 30 else real(-0.27) if m == 31 else real(1.018) if m == 32 else real(-0.159) if m == 33 else real(-2.023) if m == 34 else real(2.717) if m == 35 else real(2.43) if m == 36 else real(-1.972) if m == 37 else real(0.891) if m == 38 else real(-2.559) if m == 39 else real(1.519) if m == 40 else real(2.32) if m == 41 else real(-2.377) if m == 42 else real(-1.67) if m == 43 else real(0.421) if m == 44 else real(-2.344) if m == 45 else real(2.492) if m == 46 else real(3.107) if m == 47 else real(3.545) if m == 48 else real(0.63) if m == 49 else real(4.91) if m == 50 else real(0.395) if m == 51 else real(-0.303) if m == 52 else real(-3.955) if m == 53 else real(-3.279) if m == 54 else real(-3.945) if m == 55 else real(-1.74) if m == 56 else real(-2.0326) if m == 57 else real(0)
def nu2(m: Nat) -> Real:
    return real(8.463) if m == 0 else real(7.086) if m == 1 else real(6.377) if m == 2 else real(4.747) if m == 3 else real(3.29) if m == 4 else real(0.993) if m == 5 else real(-1.162) if m == 6 else real(-1.412) if m == 7 else real(-3.381) if m == 8 else real(-5.301) if m == 9 else real(-6.643) if m == 10 else real(-8.48) if m == 11 else real(-9.741) if m == 12 else real(-8.821) if m == 13 else real(-2.596) if m == 14 else real(-1.856) if m == 15 else real(-2.027) if m == 16 else real(-0.733) if m == 17 else real(1.9) if m == 18 else real(1.673) if m == 19 else real(-0.556) if m == 20 else real(0.038) if m == 21 else real(0.556) if m == 22 else real(0.03) if m == 23 else real(-0.608) if m == 24 else real(4.916) if m == 25 else real(6.647) if m == 26 else real(4.225) if m == 27 else real(10.167) if m == 28 else real(9.005) if m == 29 else real(7.257) if m == 30 else real(8.358) if m == 31 else real(4.919) if m == 32 else real(8.022) if m == 33 else real(5.692) if m == 34 else real(3.435) if m == 35 else real(5.308) if m == 36 else real(2.742) if m == 37 else real(1.182) if m == 38 else real(-4.246) if m == 39 else real(-6.707) if m == 40 else real(-4.342) if m == 41 else real(-7.686) if m == 42 else real(-5.259) if m == 43 else real(-10.973) if m == 44 else real(-9.4) if m == 45 else real(-2.261) if m == 46 else real(-1.938) if m == 47 else real(2.679) if m == 48 else real(3.128) if m == 49 else real(2.861) if m == 50 else real(-1.292) if m == 51 else real(1.915) if m == 52 else real(0.637) if m == 53 else real(-2.375) if m == 54 else real(5.221) if m == 55 else real(-0.964) if m == 56 else real(-1.0277) if m == 57 else real(0)
def nu3(m: Nat) -> Real:
    return real(6.383) if m == 0 else real(6.015) if m == 1 else real(8.568) if m == 2 else real(4.363) if m == 3 else real(3.66) if m == 4 else real(2.347) if m == 5 else real(2.711) if m == 6 else real(4.348) if m == 7 else real(0.997) if m == 8 else real(2.519) if m == 9 else real(4.525) if m == 10 else real(6.026) if m == 11 else real(7.836) if m == 12 else real(5.655) if m == 13 else real(-1.188) if m == 14 else real(-3.359) if m == 15 else real(-3.851) if m == 16 else real(-5.26) if m == 17 else real(-4.348) if m == 18 else real(-1.984) if m == 19 else real(-7.641) if m == 20 else real(-9.835) if m == 21 else real(-9.957) if m == 22 else real(-12.166) if m == 23 else real(-11.839) if m == 24 else real(2.075) if m == 25 else real(2.861) if m == 26 else real(-0.359) if m == 27 else real(7.498) if m == 28 else real(4.571) if m == 29 else real(7.363) if m == 30 else real(5.044) if m == 31 else real(9.488) if m == 32 else real(9.797) if m == 33 else real(8.343) if m == 34 else real(5.366) if m == 35 else real(2.616) if m == 36 else real(5.364) if m == 37 else real(0.836) if m == 38 else real(0.307) if m == 39 else real(1.227) if m == 40 else real(3.435) if m == 41 else real(3.636) if m == 42 else real(5.807) if m == 43 else real(8.944) if m == 44 else real(8.188) if m == 45 else real(-0.937) if m == 46 else real(-5.44) if m == 47 else real(-5.792) if m == 48 else real(-4.145) if m == 49 else real(-1.911) if m == 50 else real(-13.524) if m == 51 else real(-13.008) if m == 52 else real(-10.686) if m == 53 else real(-11.13) if m == 54 else real(-1.288) if m == 55 else real(-7.525) if m == 56 else real(-7.5069) if m == 57 else real(0)
def dx(i: Nat) -> Real: ...
def dy(i: Nat) -> Real: ...
def dz(i: Nat) -> Real: ...
def al(i: Nat) -> Real: ...
def bb(i: Nat) -> Real: ...
def cc(i: Nat) -> Real: ...
def wid(i: Nat) -> Real: ...
def eps(i: Nat) -> Real: ...
def cx(i: Nat) -> Real: ...
def cy(i: Nat) -> Real: ...
def cz(i: Nat) -> Real: ...
def ch(i: Nat) -> Real: ...
def tau(i: Nat) -> Real: ...
def kind(i: Nat) -> Nat: ...
def sh(i: Nat) -> Nat: ...
def cnt(i: Nat) -> Nat: ...
def child(i: Nat) -> Nat: ...
def nsub(i: Nat) -> Nat: ...
def near(i: Nat) -> Nat: ...
@table(800)
def px(i: Nat) -> Real:
    return nu1(i % 400) if i % 400 < 56 else nu1(56) if i == 200 else nu1(57) if i == 600 else dx(i)
@table(800)
def py(i: Nat) -> Real:
    return nu2(i % 400) if i % 400 < 56 else nu2(56) if i == 200 else nu2(57) if i == 600 else dy(i)
@table(800)
def pz(i: Nat) -> Real:
    return nu3(i % 400) if i % 400 < 56 else nu3(56) if i == 200 else nu3(57) if i == 600 else dz(i)
def nrm(x: Real, y: Real, z: Real) -> Real:
    return sqrt(x*x+y*y+z*z)
def nru(x: Real, y: Real, z: Real) -> Real:
    return sqrt(x*x+y*y+z*z+0.000000000001)
def dst(i: Nat, x: Real, y: Real, z: Real) -> Real:
    return nrm(x-px(i),y-py(i),z-pz(i))
def am(i: Nat, k: Nat) -> Real:
    return cc(i) if kind(i) == k else 0
def ex(i: Nat, r: Real) -> Real:
    return exp(-al(i)*r**2)
def kz(o: Nat) -> Real:
    return 2*(1/sqrt(wid(o)+wid(o)))/sqrt(pi)
def ml(a: Real, l: Real, h: Real) -> Real:
    return min(a*l,a*h)
def ger(b: Real, c: Real, d: Real, r: Real, e: Real, l: Real, h: Real) -> Real:
    return abs(c)*r*h+abs(b+c*d)*(max(h-e,e-l)+e*(r/max(d-r,r/2)))
def vec(i: Nat, q: Nat, b: Real, c: Real, x: Real, y: Real, z: Real, r: Real, d: Real, e: Real, l: Real, h: Real) -> Real:
    return ger(b,c,d,r,e,l,h) if q == 3 else (b+c*d)*e/d*(x-px(i) if q == 0 else y-py(i) if q == 1 else z-pz(i))
def cmpt(o: Nat, i: Nat, q: Nat, x: Real, y: Real, z: Real, r: Real, d: Real, e: Real, l: Real, h: Real) -> Real:
    return (ml(cc(i),l,h) if q == 0 else ml(-cc(i),l,h) if q == 1 else cc(i)*l if q == 2 else -cc(i)*h if q == 3 else
 cc(i)*ml(al(i)*(sh(i)+3/2-al(i)*(d+r)**2),l,h) if q == 4 else
 (cc(i)*(erf(1/sqrt(wid(o)+al(i))*(d+r))/(d+r)) if 0 <= cc(i) else cc(i)*(erf(1/sqrt(wid(o)+al(i))*(d-r))/(d-r)) if r < d else cc(i)*(2*(1/sqrt(wid(o)+al(i)))/sqrt(pi))) if q == 5 else
 ml(3/2*cc(i)-al(i)*(bb(i)*(d+r)+cc(i)*d*d+abs(cc(i))*r*(2*d+r)),l,h) if q == 6 else
 vec(i,q-7,bb(i),cc(i),x,y,z,r,d,e,l,h) if q < 11 else vec(i,q-11,0,-2*al(i)*cc(i),x,y,z,r,d,e,l,h))
def kq(q: Nat) -> Nat:
    return 0 if q < 2 else 3 if q < 5 else 2 if q == 5 else 1 if q < 11 else 0
def snum(o: Nat, m: Nat, n: Nat, t: Real, l: Real) -> Real:
    return bb(o+m)*l-nu0(m)*(1+t if m == n else 1)
def sdiv(a: Real, d: Real, r: Real) -> Real:
    return a/(d+r) if 0 <= a else a/(d-r)
def dip(d: Real, f: Real, r: Real, s: Real) -> Real:
    a = d**2-f**2-2*r*s
    return min(a/((d+r)*(f+r)*(d+r+(f+r))),a/((d-r)*(f-r)*(d-r+(f-r)))) if r+0.7 < d and r < f else 1/(f+r)
def fin2(e: Real, a: Real, b: Real, c: Real, g: Real, ul: Real, uh: Real, vl: Real, vh: Real, d: Real, r: Real) -> Real:
    return 1 if 0 <= ml(a+g/(d+r),ul,uh)+ml(b-1/(d+r),vl,vh)+c-e/(d+r) and ((r < d and 0 <= ml(a+g/(d-r),ul,uh)+ml(b-1/(d-r),vl,vh)+c-e/(d-r)) or 0 <= ml(g,ul,uh)-vh-e) else 0
def fin1(n: Nat, e: Real, t: Real, u0: Real, u1: Real, m0: Real, m1: Real, p: Real, a: Real, b: Real, c: Real, g: Real, d: Real, r: Real) -> Real:
    ul = max(0,max(u0,u1))**2
    uh = max(u0**2,u1**2)
    sl = sqrt(ul+m0+0.0000000000000001)
    su = sqrt(uh-m1+0.0000000000000001)
    k = 2*p/(sl+su)
    return fin2(e,a+k,b+k,c+k*(sl*su)-2*p*0.00000001,g,ul,uh,m0,-m1,d,r) if 0 <= p and 0 < ul+m0+0.0000000000000001 and (56 <= n or -m1 <= t*ul) else 0
def grid(j: Nat, n: Nat, c: Real, h: Real) -> Real:
    return c-h+(2*real(j)+1)*(h/n)
def cell(o: Nat, n: Nat, ns: Nat, t: Real, x: Real, y: Real, z: Real, h: Real) -> Real:
    r = 1.7321*h
    @table(cnt(o))
    def Ad(m: Nat) -> Real:
        return dst(o+m,x,y,z)
    @table(cnt(o))
    def Ae(m: Nat) -> Real:
        return ex(o+m,Ad(m))
    @table(cnt(o))
    def Al(m: Nat) -> Real:
        return ex(o+m,Ad(m)+r)
    @table(cnt(o))
    def Ah(m: Nat) -> Real:
        return ex(o+m,max(0,Ad(m)-r))
    @table(15)
    def As(q: Nat) -> Real:
        kk = kq(q)
        return sum(cmpt(o,o+m,q,x,y,z,r,Ad(m),Ae(m),Al(m),Ah(m)) if kind(o+m) == kk else 0 for m in range(cnt(o)))
    sa = sum(sdiv(snum(o,m,n,t,Al(m)),Ad(m),r) for m in range(56))-kz(o)
    sv = sum(0 if m == n else -nu0(m)/(Ad(m)-r) for m in range(56))-kz(o)
    def fine(X: Real, Y: Real, Z: Real, R: Real) -> Real:
        @table(cnt(o+200))
        def Bd(m: Nat) -> Real:
            return dst(o+200+m,X,Y,Z)
        @table(cnt(o+200))
        def Be(m: Nat) -> Real:
            return ex(o+200+m,Bd(m))
        @table(cnt(o+200))
        def Bl(m: Nat) -> Real:
            return ex(o+200+m,Bd(m)+R)
        @table(cnt(o+200))
        def Bh(m: Nat) -> Real:
            return ex(o+200+m,max(0,Bd(m)-R))
        @table(15)
        def Bs(q: Nat) -> Real:
            kk = kq(q)
            return sum(cmpt(o,o+200+m,q,X,Y,Z,R,Bd(m),Be(m),Bl(m),Bh(m)) if kind(o+200+m) == kk else 0 for m in range(cnt(o+200))) + As(q)
        return fin1(n,0 if R+0.7 < Bd(0) and R < dst(600-o,X,Y,Z) else real(1),t,Bs(0),Bs(1),Bs(2),Bs(3),Bs(5),sa+Bs(6)-(nru(Bs(7),Bs(8),Bs(9))+Bs(10))**2/2,sv,Bs(4)-(nru(Bs(11),Bs(12),Bs(13))+Bs(14))**2/2+dip(Bd(0),dst(600-o,X,Y,Z),R,dst(o+200,px(600-o),py(600-o),pz(600-o)))+eps(o),bb(o+200)*Bl(0)-1,Bd(0),R) if all(0 < Bd(m) for m in range(cnt(o+200))) else 0
    return 1 if all(0 < Ad(m) for m in range(cnt(o))) and all(r < Ad(m) or (m == n and 0 <= snum(o,m,n,t,Al(m))) for m in range(56)) and all(0 < fine(grid(a,ns,x,h),grid(b,ns,y,h),grid(c,ns,z,h),1.7321*(h/ns)) for a in range(ns) for b in range(ns) for c in range(ns)) else 0
def mom(k: Nat, b: Real) -> Real:
    return sqrt(pi/b) if k == 0 else 0 if k == 1 else (real(k)-1)/(2*b)*mom(k-2,b)
def osc(n: Nat, a: Real) -> Real:
    return sum(qm_oscillator(a,n,i)*qm_oscillator(a,n,j)*mom(i+j,2*a) for i in range(n+1) for j in range(n+1))
def pen(n: Nat, a: Real) -> Real:
    return sum(a*(real(n)-i-j-k)*(osc(i,a)*osc(j,a)*osc(k,a)) for i in range(n) for j in range(n-i) for k in range(n-i-j))
def kern(i: Nat, j: Nat) -> Real:
    mu = 1/sqrt(al(i)+al(j))
    return 2*mu/sqrt(pi)*boys(0,mu**2*((px(i)-px(j))**2+(py(i)-py(j))**2+(pz(i)-pz(j))**2))
def row(o: Nat, i: Nat) -> Real:
    return (sum(am(i,2)*kern(i,o+m)*am(o+m,2) for m in range(cnt(o)))+sum(am(i,2)*kern(i,o+200+m)*am(o+200+m,2) for m in range(cnt(o+200))))
def cost(o: Nat) -> Real:
    return (sum(row(o,o+m) for m in range(cnt(o)))+sum(row(o,o+200+m) for m in range(cnt(o+200))))+(sum(am(o+m,3)*(2*pen(sh(o+m),al(o+m))) for m in range(cnt(o)))+sum(am(o+200+m,3)*(2*pen(sh(o+200+m),al(o+200+m))) for m in range(cnt(o+200))))+216*eps(o)
def rep(i: Nat) -> Real:
    return sum(nu0(m)/dst(m,px(i),py(i),pz(i)) for m in range(56))
def side(i: Nat) -> Nat: ...
def nodes() -> Nat: ...
assert all(0.00001 <= al(i) and al(i) <= 1000 and 0 <= bb(i) and bb(i) <= 1000 and abs(cc(i)) <= 1000 and sh(i) <= 10 and nru(px(i),py(i),pz(i)) <= 1000 and 0 <= am(i,3) and (kind(i) == 1 or bb(i) == 0) and (i % 400 < 56 or i % 400 == 200 or bb(i) == 0) for i in range(800))
assert all(56 <= cnt(400*s) and cnt(400*s) <= 200 and 1 <= cnt(400*s+200) and cnt(400*s+200) <= 200 and 0 < wid(400*s) and kz(400*s) <= 100 and 0.00001 <= eps(400*s) and cx(s) == 0 and cy(s) == 0 and cz(s) == 0 and 2000000000000000000000.0 <= ch(s) and side(s) == 400*s and s < nodes() for s in range(2))
assert all(0 <= nu0(m) and nu0(m) <= 8 for m in range(56))
assert all(0 <= tau(i) and 0 < ch(i) and ((0 < nsub(i) and 0 < cell(side(i),near(i),nsub(i),tau(i),cx(i),cy(i),cz(i),ch(i))) or (i < child(i) and child(i)+8 <= nodes() and all(side(child(i)+4*a+2*b+c) == side(i) and ch(child(i)+4*a+2*b+c) == ch(i)/2 and cx(child(i)+4*a+2*b+c) == grid(a,2,cx(i),ch(i)) and cy(child(i)+4*a+2*b+c) == grid(b,2,cy(i),ch(i)) and cz(child(i)+4*a+2*b+c) == grid(c,2,cz(i),ch(i)) for a in range(2) for b in range(2) for c in range(2)))) for i in range(nodes()))

assert show(rep(600)-rep(200)+cost(0)) < 17.35610 and show(rep(200)-rep(600)+cost(400)) < 17.35956
```

## Proof

Comments that start with `-->` or `/->` are Lean's own output: what is new in the first goal and its hypotheses before the next tactic, apart from very long entries. In them, … is a subterm that hasn't changed since that goal or hypothesis was last shown.

```lean
-- Left out here: 1061 repetitive declarations (Config, unit, unitOf, …, Facts).
section
noncomputable section
namespace QM
open Finset Numerics
lemma mom_int {b : ℝ} (hb : 0 < b) (k : ℕ) : Integrable fun x : ℝ => x^k * Real.exp (-b*x^2) := by
  simpa using integrable_rpow_mul_exp_neg_mul_sq hb (s := k) (by linarith [k.cast_nonneg (α := ℝ)])
lemma mom_eq {b : ℝ} (hb : 0 < b) (k : ℕ) : ∫ x : ℝ, x^k * Real.exp (-b*x^2) = mom k b := …  -- left out, as it's proved elsewhere
lemma osc_eq {a : ℝ} (ha : 0 < a) (c n) : ∫ x, oscillatorMode a c n x ^ 2 * Real.exp (-a*(x-c)^2) = osc n a := by
  rw [← integral_add_right_eq_self _ c]
  --> ⊢ ∫ (x : ℝ), oscillatorMode a c n (x + c) ^ 2 * Real.exp (-a * (x + c - c) ^ 2) ∂volume = osc n a
  simp only [oscillatorMode_eq, add_sub_cancel_right, osc]
  --> ⊢ ∫ (x : ℝ), (∑ x_1 ∈ range (n + 1), qm_oscillator a n x_1 * (x ^ x_1 * Real.exp (-(a / 2) * x ^ 2))) ^ 2 * Real.exp (-a * x ^ 2) ∂volume = ∑ i ∈ range (n + 1), ∑ j ∈ range (n + 1), qm_oscillator a n i * qm_oscillator a n j * mom (i + j) (2 * a)
  have h2 : 0 < 2*a := by positivity
  simp only [← mom_eq h2, ← integral_const_mul]
  --> ⊢ … = ∑ x ∈ range (n + 1), ∑ x_1 ∈ range (n + 1), ∫ (a_1 : ℝ), qm_oscillator a n x * qm_oscillator a n x_1 * (a_1 ^ (x + x_1) * Real.exp (-(2 * a) * a_1 ^ 2))
  rw [← sum_product', ← integral_finsetSum _ fun _ _ => (mom_int h2 _).const_mul _]
  --> ⊢ … = ∫ (a_1 : ℝ), ∑ i ∈ range (n + 1) ×ˢ range (n + 1), qm_oscillator a n i.1 * qm_oscillator a n i.2 * (a_1 ^ (i.1 + i.2) * Real.exp (-(2 * a) * a_1 ^ 2))
  congr 1; ext x
  --> x : ℝ
  --> ⊢ … = ∑ i ∈ range (n + 1) ×ˢ range (n + 1), … * (x ^ (i.1 + i.2) * Real.exp (-(2 * a) * x ^ 2))
  rw [sum_product, sq, sum_mul_sum]; simp only [sum_mul]
  --> ⊢ ∑ x_1 ∈ range (n + 1), ∑ i ∈ range (n + 1), … * (qm_oscillator a n i * (x ^ i * Real.exp (-(a / 2) * x ^ 2))) * Real.exp (-a * x ^ 2) = ∑ x_1 ∈ range (n + 1), ∑ x_2 ∈ range (n + 1), qm_oscillator a n x_1 * qm_oscillator a n x_2 * (x ^ (x_1 + x_2) * Real.exp (-(2 * a) * x ^ 2))
  refine sum_congr rfl fun i _ => sum_congr rfl fun j _ => ?_
  --> i : ℕ;  x✝¹ : i ∈ range (n + 1);  j : ℕ;  x✝ : j ∈ range (n + 1)
  --> ⊢ qm_oscillator a n i * … * (qm_oscillator a n j * (x ^ j * Real.exp (-(a / 2) * x ^ 2))) * Real.exp (-a * x ^ 2) = qm_oscillator a n i * qm_oscillator a n j * (x ^ (i + j) * Real.exp (-(2 * a) * x ^ 2))
  rw [show -(2*a)*x^2 = -(a/2)*x^2 + -(a/2)*x^2 + -a*x^2 by ring, Real.exp_add, Real.exp_add]; /-> ⊢ … = … * (x ^ (i + j) * (Real.exp (-(a / 2) * x ^ 2) * Real.exp (-(a / 2) * x ^ 2) * Real.exp (-a * x ^ 2))) -/ ring
lemma exh (a t : ℝ) : Real.exp (-(a/2)*t)^2 = Real.exp (-a*t) := by rw [sq, ← Real.exp_add]; congr 1; /-> ⊢ -(a / 2) * t + -(a / 2) * t = -a * t -/ ring
lemma osc3 {a : ℝ} (ha : 0 < a) (c m) : ∫ x, (oscillatorState (fun _ => a) c m x * Real.exp (-(a/2)*‖x-c‖^2))^2 = ∏ k, osc (m k) a := by
  simp only [mul_pow, exh]
  --> ⊢ ∫ (x : Space), oscillatorState (fun x => a) c m x ^ 2 * Real.exp (-a * ‖x - c‖ ^ 2) = ∏ k, osc (m k) a
  simp only [oscillatorState, EuclideanSpace.real_norm_sq_eq, mul_sum, Real.exp_sum, ← prod_pow, ← prod_mul_distrib, PiLp.sub_apply]
  --> ⊢ ∫ (x : Space), ∏ x_1, oscillatorMode a (c.ofLp x_1) (m x_1) (x.ofLp x_1) ^ 2 * Real.exp (-a * (x.ofLp x_1 - c.ofLp x_1) ^ 2) = ∏ k, osc (m k) a
  rw [← (PiLp.volume_preserving_toLp (Fin 3)).integral_comp (MeasurableEquiv.toLp 2 _).measurableEmbedding,
    integral_fintype_prod_volume_eq_prod fun k t => oscillatorMode a (c k) (m k) t ^ 2 * Real.exp (-a*(t-c k)^2)]
  --> ⊢ ∏ i, ∫ (x : ℝ), oscillatorMode a (c.ofLp i) (m i) x ^ 2 * Real.exp (-a * (x - c.ofLp i) ^ 2) = ∏ k, osc (m k) a
  simp only [osc_eq ha]
def gv (a b c : ℝ) (v : Space) : Space := ((b+c*‖v‖)*Real.exp (-a*‖v‖^2)/‖v‖) • v
def pt (i : ℕ) : Space := !₂[px i, py i, pz i]
def II (o : ℕ) : Finset ℕ := Ico o (o+cnt o) ∪ Ico (o+200) (o+200+cnt (o+200))
def ee (i : ℕ) (x : Space) := Real.exp (-al i*‖x-pt i‖^2)
def uu (o k : ℕ) (x : Space) := ∑ i ∈ II o, am i k * ee i x
def ww (o : ℕ) (x : Space) := uu o 0 x ^ 2 + uu o 3 x
def BB (o : ℕ) (x : Space) := ∑ i ∈ II o, am i 3 * (al i*(sh i+3/2-al i*‖x-pt i‖^2) * ee i x)
def PP (o : ℕ) (x : Space) := ∑ i ∈ II o, am i 2 * softCoulomb (1/√(wid o+al i)) ‖x-pt i‖
def DD (o : ℕ) (x : Space) := ∑ i ∈ II o, (3/2*am i 1-al i*(bb i*‖x-pt i‖+am i 1*‖x-pt i‖^2)) * ee i x
def SS (o : ℕ) (x : Space) := ∑ i ∈ II o, bb i * ee i x / ‖x-pt i‖
def GG (o : ℕ) (x : Space) := ∑ i ∈ II o, gv (al i) (bb i) (am i 1) (x-pt i)
def GU (o : ℕ) (x : Space) := ∑ i ∈ II o, gv (al i) 0 (-2*al i*am i 0) (x-pt i)
def QQ (o : ℕ) (x : Space) := (SS o x+DD o x-‖GG o x‖^2/2)*uu o 0 x^2 - ‖GU o x‖^2/2 + BB o x
end QM
end
end

-- Module Ce
section
noncomputable section
namespace QM
open Finset Numerics
lemma ml_le {a l h e : ℝ} (h1 : l ≤ e) (h2 : e ≤ h) : ml a l h ≤ a*e := by
  rcases le_total 0 a with p | p
  · exact (min_le_left _ _).trans (by nlinarith)
  · exact (min_le_right _ _).trans (by nlinarith)
lemma nrm_eq (v : Space) : ‖v‖ = nrm (v 0) (v 1) (v 2) := by simp [EuclideanSpace.norm_eq, Fin.sum_univ_three, nrm, sq]
lemma nru_le (v : Space) : ‖v‖ ≤ nru (v 0) (v 1) (v 2) := by rw [nrm_eq]; /-> ⊢ nrm (v.ofLp 0) (v.ofLp 1) (v.ofLp 2) ≤ nru (v.ofLp 0) (v.ofLp 1) (v.ofLp 2) -/ exact Real.sqrt_le_sqrt (by norm_num)
lemma dst_eq (i x y z) : dst i x y z = ‖!₂[x,y,z]-pt i‖ := by rw [nrm_eq]; /-> ⊢ dst i x y z = nrm ((!₂[x, y, z] - pt i).ofLp 0) ((!₂[x, y, z] - pt i).ofLp 1) ((!₂[x, y, z] - pt i).ofLp 2) -/ rfl
lemma ex_bd {a d r s : ℝ} (ha : 0 < a) (s0 : 0 ≤ s) (h : |s-d| ≤ r) : Real.exp (-a*(d+r)^2) ≤ Real.exp (-a*s^2) ∧ Real.exp (-a*s^2) ≤ Real.exp (-a*(max 0 (d-r))^2) := by
  rw [abs_le] at h; simp only [neg_mul]
  --> h : -r ≤ s - d ∧ s - d ≤ r
  --> ⊢ Real.exp (-(a * (d + r) ^ 2)) ≤ Real.exp (-(a * s ^ 2)) ∧ Real.exp (-(a * s ^ 2)) ≤ Real.exp (-(a * max 0 (d - r) ^ 2))
  constructor <;> gcongr
  --> ⊢ s ≤ d + r
  · linarith
  --> ⊢ max 0 (d - r) ≤ s
  · exact max_le s0 (by linarith)
lemma gv_err {a r : ℝ} (ha : 0 < a) (b c : ℝ) {v w : Space} (hv : 0 < ‖v‖) (hw : 0 < ‖w‖) (r0 : 0 < r) (h : ‖v-w‖ ≤ r) :
    ‖gv a b c v-gv a b c w‖ ≤ ger b c ‖w‖ r (Real.exp (-a*‖w‖^2)) (Real.exp (-a*(‖w‖+r)^2)) (Real.exp (-a*(max 0 (‖w‖-r))^2)) := by
  have d := (abs_norm_sub_norm_le v w).trans h
  --> d : |‖v‖ - ‖w‖| ≤ r
  obtain ⟨l, u⟩ := ex_bd ha hv.le d
  --> l : Real.exp (-a * (‖w‖ + r) ^ 2) ≤ Real.exp (-a * ‖v‖ ^ 2)
  --> u : Real.exp (-a * ‖v‖ ^ 2) ≤ Real.exp (-a * max 0 (‖w‖ - r) ^ 2)
  have n1 : ‖‖v‖⁻¹ • v‖ = 1 := by simp [norm_smul, hv.ne']
  have n2 : ‖‖w‖⁻¹ • w‖ = 1 := by simp [norm_smul, hw.ne']
  have n : ‖‖v‖⁻¹ • v - ‖w‖⁻¹ • w‖ ≤ r / max (‖w‖-r) (r/2) := by
    have t2 := norm_sub_le (‖v‖⁻¹ • v) (‖w‖⁻¹ • w)
    --> t2 : ‖‖v‖⁻¹ • v - ‖w‖⁻¹ • w‖ ≤ ‖‖v‖⁻¹ • v‖ + ‖‖w‖⁻¹ • w‖
    have t0 := norm_nonneg (‖v‖⁻¹ • v - ‖w‖⁻¹ • w)
    --> t0 : 0 ≤ ‖‖v‖⁻¹ • v - ‖w‖⁻¹ • w‖
    have e : ‖‖v‖⁻¹ • v - ‖w‖⁻¹ • w‖^2*(‖v‖*‖w‖) = ‖v-w‖^2-(‖v‖-‖w‖)^2 := by
      rw [norm_sub_sq_real, norm_sub_sq_real, n1, n2, real_inner_smul_left, real_inner_smul_right]; field_simp; /-> ⊢ ‖v‖ * ‖w‖ - 2 * inner ℝ v w + ‖v‖ * ‖w‖ = ‖v‖ ^ 2 - 2 * inner ℝ v w + ‖w‖ ^ 2 - (‖v‖ - ‖w‖) ^ 2 -/ ring
    rw [n1, n2] at t2
    --> t2 : ‖‖v‖⁻¹ • v - ‖w‖⁻¹ • w‖ ≤ 1 + 1
    generalize ‖‖v‖⁻¹ • v - ‖w‖⁻¹ • w‖ = t at *
    --> t : ℝ;  t2 : t ≤ 1 + 1;  t0 : 0 ≤ t;  e : t ^ 2 * (‖v‖ * ‖w‖) = ‖v - w‖ ^ 2 - (‖v‖ - ‖w‖) ^ 2
    --> ⊢ t ≤ r / max (‖w‖ - r) (r / 2)
    rw [le_div_iff₀ (by positivity)]
    --> ⊢ t * max (‖w‖ - r) (r / 2) ≤ r
    rcases le_total (‖w‖-r) (r/2) with p | p
    --> p : ‖w‖ - r ≤ r / 2
    · rw [max_eq_right p]; /-> ⊢ t * (r / 2) ≤ r -/ nlinarith
    --> p : r / 2 ≤ ‖w‖ - r
    rw [max_eq_left p]
    --> ⊢ t * (‖w‖ - r) ≤ r
    have : t^2*((‖w‖-r)*(‖w‖-r)) ≤ t^2*(‖v‖*‖w‖) := by gcongr <;> linarith [abs_le.1 d]
    have : ‖v-w‖^2 ≤ r^2 := by gcongr
    exact le_of_sq_le_sq (by linarith [sq_nonneg (‖v‖-‖w‖)]) r0.le
  unfold gv ger
  --> ⊢ ‖((b + c * ‖v‖) * Real.exp (-a * ‖v‖ ^ 2) / ‖v‖) • v - ((b + c * ‖w‖) * Real.exp (-a * ‖w‖ ^ 2) / ‖w‖) • w‖ ≤ |c| * r * Real.exp (-a * max 0 (‖w‖ - r) ^ 2) + |b + c * ‖w‖| * (max (Real.exp (-a * max 0 (‖w‖ - r) ^ 2) - Real.exp (-a * ‖w‖ ^ 2)) (Real.exp (-a * ‖w‖ ^ 2) - Real.exp (-a * (‖w‖ + r) ^ 2)) + Real.exp (-a * ‖w‖ ^ 2) * (r / max (‖w‖ - r) (r / 2)))
  have E0 := Real.exp_pos (-a*‖v‖^2)
  --> E0 : 0 < Real.exp (-a * ‖v‖ ^ 2)
  have e0 := Real.exp_pos (-a*‖w‖^2)
  --> e0 : 0 < Real.exp (-a * ‖w‖ ^ 2)
  generalize Real.exp (-a*‖v‖^2) = E at *
  --> E : ℝ;  l : Real.exp (-a * (‖w‖ + r) ^ 2) ≤ E;  u : E ≤ Real.exp (-a * max 0 (‖w‖ - r) ^ 2)
  --> E0 : 0 < E  ⊢ ‖((b + c * ‖v‖) * E / ‖v‖) • v - …‖ ≤ …
  generalize Real.exp (-a*‖w‖^2) = e at *
  --> e : ℝ;  e0 : 0 < e
  --> ⊢ ‖((b + c * ‖v‖) * E / ‖v‖) • v - ((b + c * ‖w‖) * e / ‖w‖) • w‖ ≤ … + |b + c * ‖w‖| * (max (Real.exp (-a * max 0 (‖w‖ - r) ^ 2) - e) (e - Real.exp (-a * (‖w‖ + r) ^ 2)) + e * (r / max (‖w‖ - r) (r / 2)))
  rw [show ((b+c*‖v‖)*E/‖v‖) • v - ((b+c*‖w‖)*e/‖w‖) • w = (c*(‖v‖-‖w‖)*E) • (‖v‖⁻¹ • v) + (b+c*‖w‖) • ((E-e) • (‖v‖⁻¹ • v) + e • (‖v‖⁻¹ • v-‖w‖⁻¹ • w)) by module]
  --> ⊢ ‖(c * (‖v‖ - ‖w‖) * E) • ‖v‖⁻¹ • v + (b + c * ‖w‖) • ((E - e) • ‖v‖⁻¹ • v + e • (‖v‖⁻¹ • v - ‖w‖⁻¹ • w))‖ ≤ …
  refine norm_add_le_of_le ?_ ?_
  --> ⊢ ‖(c * (‖v‖ - ‖w‖) * E) • ‖v‖⁻¹ • v‖ ≤ |c| * r * Real.exp (-a * max 0 (‖w‖ - r) ^ 2)
  · rw [norm_smul, n1, mul_one, Real.norm_eq_abs, abs_mul, abs_mul, abs_of_pos E0]; /-> ⊢ |c| * |‖v‖ - ‖w‖| * E ≤ |c| * r * Real.exp (-a * max 0 (‖w‖ - r) ^ 2) -/ gcongr
  --> ⊢ ‖(b + c * ‖w‖) • ((E - e) • ‖v‖⁻¹ • v + e • (‖v‖⁻¹ • v - ‖w‖⁻¹ • w))‖ ≤ |b + c * ‖w‖| * (max (Real.exp (-a * max 0 (‖w‖ - r) ^ 2) - e) (e - Real.exp (-a * (‖w‖ + r) ^ 2)) + e * (r / max (‖w‖ - r) (r / 2)))
  rw [norm_smul, Real.norm_eq_abs]; gcongr
  --> ⊢ ‖(E - e) • ‖v‖⁻¹ • v + e • (‖v‖⁻¹ • v - ‖w‖⁻¹ • w)‖ ≤ … + e * (r / max (‖w‖ - r) (r / 2))
  refine norm_add_le_of_le ?_ ?_
  --> ⊢ ‖(E - e) • ‖v‖⁻¹ • v‖ ≤ max (Real.exp (-a * max 0 (‖w‖ - r) ^ 2) - e) (e - Real.exp (-a * (‖w‖ + r) ^ 2))
  · rw [norm_smul, n1, mul_one, Real.norm_eq_abs, abs_eq_max_neg]; /-> ⊢ max (E - e) (-(E - e)) ≤ max (Real.exp (-a * max 0 (‖w‖ - r) ^ 2) - e) (e - Real.exp (-a * (‖w‖ + r) ^ 2)) -/ exact max_le_max (by linarith) (by linarith)
  --> ⊢ ‖e • (‖v‖⁻¹ • v - ‖w‖⁻¹ • w)‖ ≤ e * (r / max (‖w‖ - r) (r / 2))
  rw [norm_smul, Real.norm_of_nonneg e0.le]; /-> ⊢ e * ‖‖v‖⁻¹ • v - ‖w‖⁻¹ • w‖ ≤ e * (r / max (‖w‖ - r) (r / 2)) -/ gcongr
def cm (o i q : ℕ) (x y z r : ℝ) := if kind i = kq q then cmpt o i q x y z r (dst i x y z) (ex i (dst i x y z)) (ex i (dst i x y z+r)) (ex i (max 0 (dst i x y z-r))) else 0
def Enc (L : ℕ → ℝ) (u m b p d : ℝ) (g v : Space) : Prop := L 0 ≤ u ∧ L 1 ≤ -u ∧ L 2 ≤ m ∧ L 3 ≤ -m ∧ L 4 ≤ b ∧ L 5 ≤ p ∧ L 6 ≤ d ∧ ‖g - !₂[L 7,L 8,L 9]‖ ≤ L 10 ∧ ‖v - !₂[L 11,L 12,L 13]‖ ≤ L 14
lemma Enc.add {L u m b p d g v L' u' m' b' p' d' g' v'} (h : Enc L u m b p d g v) (k : Enc L' u' m' b' p' d' g' v') : Enc (fun q => L q+L' q) (u+u') (m+m') (b+b') (p+p') (d+d') (g+g') (v+v') := by
  obtain ⟨_,_,_,_,_,_,_,h1,h2⟩ := h
  --> left✝⁶ : L 0 ≤ u;  left✝⁵ : L 1 ≤ -u;  left✝⁴ : L 2 ≤ m;  left✝³ : L 3 ≤ -m;  left✝² : L 4 ≤ b
  --> left✝¹ : L 5 ≤ p;  left✝ : L 6 ≤ d;  h1 : ‖g - !₂[L 7, L 8, L 9]‖ ≤ L 10
  --> h2 : ‖v - !₂[L 11, L 12, L 13]‖ ≤ L 14
  obtain ⟨_,_,_,_,_,_,_,k1,k2⟩ := k
  --> left✝⁶ : L' 0 ≤ u';  left✝⁵ : L' 1 ≤ -u';  left✝⁴ : L' 2 ≤ m';  left✝³ : L' 3 ≤ -m'
  --> left✝² : L' 4 ≤ b';  left✝¹ : L' 5 ≤ p';  left✝ : L' 6 ≤ d';  k1 : ‖g' - !₂[L' 7, L' 8, L' 9]‖ ≤ L' 10
  --> k2 : ‖v' - !₂[L' 11, L' 12, L' 13]‖ ≤ L' 14
  have e (a b c d e f : ℝ) : !₂[a+d,b+e,c+f] = !₂[a,b,c] + !₂[d,e,f] := by ext i; /-> i : Fin 3  ⊢ !₂[a + d, b + e, c + f].ofLp i = (!₂[a, b, c] + !₂[d, e, f]).ofLp i -/ fin_cases i <;> rfl
  simp only [Enc, e, add_sub_add_comm]
  --> ⊢ L 0 + L' 0 ≤ u + u' ∧ L 1 + L' 1 ≤ -(u + u') ∧ L 2 + L' 2 ≤ m + m' ∧ L 3 + L' 3 ≤ -(m + m') ∧ L 4 + L' 4 ≤ b + b' ∧ L 5 + L' 5 ≤ p + p' ∧ L 6 + L' 6 ≤ d + d' ∧ ‖g - !₂[L 7, L 8, L 9] + (g' - !₂[L' 7, L' 8, L' 9])‖ ≤ L 10 + L' 10 ∧ ‖v - !₂[L 11, L 12, L 13] + (v' - !₂[L' 11, L' 12, L' 13])‖ ≤ L 14 + L' 14
  refine ⟨?_,?_,?_,?_,?_,?_,?_,norm_add_le_of_le h1 k1,norm_add_le_of_le h2 k2⟩ <;> linarith
lemma z3 : (!₂[0,0,0] : Space) = 0 := by ext i; fin_cases i <;> rfl
lemma Enc.sum {L : ℕ → ℕ → ℝ} {u m b p d : ℕ → ℝ} {g v : ℕ → Space} (n) (h : ∀ i < n, Enc (L i) (u i) (m i) (b i) (p i) (d i) (g i) (v i)) :
    Enc (fun q => ∑ i ∈ range n, L i q) (∑ i ∈ range n, u i) (∑ i ∈ range n, m i) (∑ i ∈ range n, b i) (∑ i ∈ range n, p i) (∑ i ∈ range n, d i) (∑ i ∈ range n, g i) (∑ i ∈ range n, v i) := by
  induction n with
  --> h : ∀ i < 0, Enc (L i) (u i) (m i) (b i) (p i) (d i) (g i) (v i)
  --> ⊢ Enc (fun q => ∑ i ∈ range 0, L i q) (∑ i ∈ range 0, u i) (∑ i ∈ range 0, m i) (∑ i ∈ range 0, b i) (∑ i ∈ range 0, p i) (∑ i ∈ range 0, d i) (∑ i ∈ range 0, g i) (∑ i ∈ range 0, v i)
  | zero => simp [Enc]
  --> ih : (∀ i < n, Enc (L i) (u i) (m i) (b i) (p i) (d i) (g i) (v i)) → Enc (fun q => ∑ i ∈ range n, L i q) (∑ i ∈ range n, u i) (∑ i ∈ range n, m i) (∑ i ∈ range n, b i) (∑ i ∈ range n, p i) (∑ i ∈ range n, d i) (∑ i ∈ range n, g i) (∑ i ∈ range n, v i)
  --> h : ∀ i < n + 1, Enc (L i) (u i) (m i) (b i) (p i) (d i) (g i) (v i)
  --> ⊢ Enc (fun q => ∑ i ∈ range (n + 1), L i q) (∑ i ∈ range (n + 1), u i) (∑ i ∈ range (n + 1), m i) (∑ i ∈ range (n + 1), b i) (∑ i ∈ range (n + 1), p i) (∑ i ∈ range (n + 1), d i) (∑ i ∈ range (n + 1), g i) (∑ i ∈ range (n + 1), v i)
  | succ n ih => simp only [sum_range_succ]; /-> ⊢ Enc (fun q => ∑ i ∈ range n, L i q + L n q) (∑ i ∈ range n, u i + u n) (∑ i ∈ range n, m i + m n) (∑ i ∈ range n, b i + b n) (∑ i ∈ range n, p i + p n) (∑ i ∈ range n, d i + d n) (∑ i ∈ range n, g i + g n) (∑ i ∈ range n, v i + v n) -/ exact (ih fun i _ => h i (by omega)).add (h n (by omega))
lemma soft_anti {μ r s : ℝ} (hm : 0 ≤ μ) (r0 : 0 ≤ r) (h : r ≤ s) : softCoulomb μ s ≤ softCoulomb μ r := by
  refine mul_le_mul_of_nonneg_left (intervalIntegral.integral_mono hm (Continuous.intervalIntegrable (by fun_prop) _ _) (Continuous.intervalIntegrable (by fun_prop) _ _) fun t => ?_) (by positivity)
  simp only [neg_mul]; gcongr
lemma dbd {X : Space} {x y z r : ℝ} (h : ‖X - !₂[x,y,z]‖ ≤ r) (i) : |‖X-pt i‖-dst i x y z| ≤ r := by
  rw [dst_eq]; refine (abs_norm_sub_norm_le _ _).trans ?_; /-> ⊢ ‖X - pt i - (!₂[x, y, z] - pt i)‖ ≤ r -/ rwa [sub_sub_sub_cancel_right]
lemma enc1 (o i) (hm : 0 ≤ am i 3) {X : Space} {x y z r : ℝ} (h : ‖X - !₂[x,y,z]‖ ≤ r) (r0 : 0 < r) (ha : 0 < al i) (hb : 0 ≤ bb i) (hk : kind i = 1 ∨ bb i = 0) (s0 : 0 < ‖X-pt i‖) (d0 : 0 < dst i x y z) :
    Enc (fun q => cm o i q x y z r) (am i 0*ee i X) (am i 3*ee i X) (am i 3*(al i*(sh i+3/2-al i*‖X-pt i‖^2)*ee i X)) (am i 2*softCoulomb (1/√(wid o+al i)) ‖X-pt i‖)
      ((3/2*am i 1-al i*(bb i*‖X-pt i‖+am i 1*‖X-pt i‖^2))*ee i X) (gv (al i) (bb i) (am i 1) (X-pt i)) (gv (al i) 0 (-2*al i*am i 0) (X-pt i)) := by
  have D := dbd h i
  --> D : |‖X - pt i‖ - dst i x y z| ≤ r
  obtain ⟨l,u⟩ : ex i (dst i x y z+r) ≤ ee i X ∧ ee i X ≤ ex i (max 0 (dst i x y z-r)) := ex_bd ha s0.le D
  have e0 : 0 < ee i X := Real.exp_pos _
  obtain ⟨D1,D2⟩ := abs_le.1 D
  --> D1 : -r ≤ ‖X - pt i‖ - dst i x y z;  D2 : ‖X - pt i‖ - dst i x y z ≤ r
  have D3 : ‖X-pt i‖ ≤ dst i x y z+r := by linarith
  have G (b c) := gv_err ha b c s0 (dst_eq i x y z ▸ d0) r0 (by rwa [sub_sub_sub_cancel_right])
  --> G : ∀ (b c : ℝ), ‖gv (al i) b c (X - pt i) - gv (al i) b c (!₂[x, y, z] - pt i)‖ ≤ ger b c ‖!₂[x, y, z] - pt i‖ r (Real.exp (-al i * ‖!₂[x, y, z] - pt i‖ ^ 2)) (Real.exp (-al i * (‖!₂[x, y, z] - pt i‖ + r) ^ 2)) (Real.exp (-al i * max 0 (‖!₂[x, y, z] - pt i‖ - r) ^ 2))
  have ge (b c) : gv (al i) b c (!₂[x,y,z]-pt i) = (let k := (b+c*dst i x y z)*ex i (dst i x y z)/dst i x y z; !₂[k*(x-px i),k*(y-py i),k*(z-pz i)]) := by
    rw [dst_eq]; ext k; /-> k : Fin 3  ⊢ (gv (al i) b c (!₂[x, y, z] - pt i)).ofLp k = (let k := (b + c * ‖!₂[x, y, z] - pt i‖) * ex i ‖!₂[x, y, z] - pt i‖ / ‖!₂[x, y, z] - pt i‖; …).ofLp k -/ fin_cases k <;> rfl
  simp only [ge, ← dst_eq] at G
  --> G : ∀ (b c : ℝ), ‖gv (al i) b c (X - pt i) - !₂[(b + c * dst i x y z) * ex i (dst i x y z) / dst i x y z * (x - px i), (b + c * dst i x y z) * ex i (dst i x y z) / dst i x y z * (y - py i), (b + c * dst i x y z) * ex i (dst i x y z) / dst i x y z * (z - pz i)]‖ ≤ ger b c (dst i x y z) r (Real.exp (-al i * dst i x y z ^ 2)) (Real.exp (-al i * (dst i x y z + r) ^ 2)) (Real.exp (-al i * max 0 (dst i x y z - r) ^ 2))
  simp only [Enc, cm, cmpt, Numerics.vec, kq, am, Nat.reduceLT, Nat.reduceSub, Nat.reduceEqDiff, ↓reduceIte]
  refine ⟨?_,?_,?_,?_,?_,?_,?_,?_,?_⟩
  --> ⊢ (if kind i = 0 then ml (cc i) (ex i (dst i x y z + r)) (ex i (max 0 (dst i x y z - r))) else 0) ≤ (if kind i = 0 then cc i else 0) * ee i X
  · split_ifs; /-> h✝ : kind i = 0  ⊢ ml (cc i) (ex i (dst i x y z + r)) (ex i (max 0 (dst i x y z - r))) ≤ cc i * ee i X -/ exacts [ml_le l u, by simp]
  --> ⊢ (if kind i = 0 then ml (-cc i) (ex i (dst i x y z + r)) (ex i (max 0 (dst i x y z - r))) else 0) ≤ -((if kind i = 0 then cc i else 0) * ee i X)
  · split_ifs; /-> h✝ : kind i = 0  ⊢ ml (-cc i) (ex i (dst i x y z + r)) (ex i (max 0 (dst i x y z - r))) ≤ -(cc i * ee i X) -/ exacts [(ml_le l u).trans (by simp), by simp]
  --> ⊢ (if kind i = 3 then cc i * ex i (dst i x y z + r) else 0) ≤ (if kind i = 3 then cc i else 0) * ee i X
  · split_ifs with k; /-> k : kind i = 3  ⊢ cc i * ex i (dst i x y z + r) ≤ cc i * ee i X -/ exacts [mul_le_mul_of_nonneg_left l (by simpa [am, k] using hm), by simp]
  --> ⊢ (if kind i = 3 then -cc i * ex i (max 0 (dst i x y z - r)) else 0) ≤ -((if kind i = 3 then cc i else 0) * ee i X)
  · split_ifs with k; /-> k : kind i = 3  ⊢ -cc i * ex i (max 0 (dst i x y z - r)) ≤ -(cc i * ee i X) -/ exacts [by linarith [mul_le_mul_of_nonneg_left u (show 0 ≤ cc i by simpa [am, k] using hm)], by simp]
  --> ⊢ (if kind i = 3 then cc i * ml (al i * (↑(sh i) + 3 / 2 - al i * (dst i x y z + r) ^ 2)) (ex i (dst i x y z + r)) (ex i (max 0 (dst i x y z - r))) else 0) ≤ (if kind i = 3 then cc i else 0) * …
  · split_ifs with k; /-> k : kind i = 3  ⊢ cc i * ml (al i * (↑(sh i) + 3 / 2 - al i * (dst i x y z + r) ^ 2)) (ex i (dst i x y z + r)) (ex i (max 0 (dst i x y z - r))) ≤ cc i * (al i * (↑(sh i) + 3 / 2 - al i * ‖X - pt i‖ ^ 2) * ee i X) -/ exacts [mul_le_mul_of_nonneg_left ((ml_le l u).trans (by gcongr)) (by simpa [am, k] using hm), by simp]
  --> ⊢ (if kind i = 2 then if 0 ≤ cc i then cc i * (erf (1 / √(wid o + al i) * (dst i x y z + r)) / (dst i x y z + r)) else if r < dst i x y z then cc i * (erf (1 / √(wid o + al i) * (dst i x y z - r)) / (dst i x y z - r)) else cc i * (2 * (1 / √(wid o + al i)) / √Real.pi) else 0) ≤ (if kind i = 2 then cc i else 0) * …
  · have m0 : 0 ≤ 1/√(wid o+al i) := by positivity
    split_ifs with k c q
    --> k : kind i = 2;  c : 0 ≤ cc i
    --> ⊢ cc i * (erf (1 / √(wid o + al i) * (dst i x y z + r)) / (dst i x y z + r)) ≤ cc i * softCoulomb (1 / √(wid o + al i)) ‖X - pt i‖
    · rw [← softCoulomb_eq_erf _ (by positivity)]; /-> ⊢ cc i * softCoulomb (1 / √(wid o + al i)) (dst i x y z + r) ≤ … -/ exact mul_le_mul_of_nonneg_left (soft_anti m0 s0.le D3) c
    --> k : kind i = 2;  c : ¬0 ≤ cc i;  q : r < dst i x y z
    --> ⊢ cc i * (erf (1 / √(wid o + al i) * (dst i x y z - r)) / (dst i x y z - r)) ≤ cc i * softCoulomb (1 / √(wid o + al i)) ‖X - pt i‖
    · rw [← softCoulomb_eq_erf _ (by linarith)]; /-> ⊢ cc i * softCoulomb (1 / √(wid o + al i)) (dst i x y z - r) ≤ … -/ exact mul_le_mul_of_nonpos_left (soft_anti m0 (by linarith) (by linarith)) (by linarith)
    --> k : kind i = 2;  c : ¬0 ≤ cc i;  q : ¬r < dst i x y z
    --> ⊢ cc i * (2 * (1 / √(wid o + al i)) / √Real.pi) ≤ cc i * softCoulomb (1 / √(wid o + al i)) ‖X - pt i‖
    · exact mul_le_mul_of_nonpos_left (abs_le.1 (abs_softCoulomb_le m0 _)).2 (by linarith)
    --> k : ¬kind i = 2  ⊢ 0 ≤ 0 * softCoulomb (1 / √(wid o + al i)) ‖X - pt i‖
    · simp
  --> ⊢ (if kind i = 1 then ml (3 / 2 * cc i - al i * (bb i * (dst i x y z + r) + cc i * dst i x y z * dst i x y z + |cc i| * r * (2 * dst i x y z + r))) (ex i (dst i x y z + r)) (ex i (max 0 (dst i x y z - r))) else 0) ≤ ((3 / 2 * if kind i = 1 then cc i else 0) - al i * (bb i * ‖X - pt i‖ + (if kind i = 1 then cc i else 0) * ‖X - pt i‖ ^ 2)) * ee i X
  · split_ifs with k
    --> k : kind i = 1  ⊢ … ≤ (3 / 2 * cc i - al i * (bb i * ‖X - pt i‖ + cc i * ‖X - pt i‖ ^ 2)) * ee i X
    · refine (ml_le l u).trans ?_
      --> ⊢ … * ee i X ≤ …
      gcongr (_ - _ * ?_) * _
      --> ⊢ bb i * ‖X - pt i‖ + cc i * ‖X - pt i‖ ^ 2 ≤ … + |cc i| * r * (2 * dst i x y z + r)
      have : |cc i*(‖X-pt i‖-dst i x y z)*(‖X-pt i‖+dst i x y z)| ≤ |cc i| *r*(2*dst i x y z+r) := by
        rw [abs_mul, abs_mul, abs_of_pos (add_pos s0 d0)]; gcongr _ * ?_ * ?_; /-> ⊢ ‖X - pt i‖ + dst i x y z ≤ 2 * dst i x y z + r -/ linarith
      linarith [(abs_le.1 this).2, mul_le_mul_of_nonneg_left D3 hb]
    --> k : ¬kind i = 1  ⊢ 0 ≤ (3 / 2 * 0 - al i * (bb i * ‖X - pt i‖ + 0 * ‖X - pt i‖ ^ 2)) * ee i X
    · simp [hk.resolve_left k]
  · split_ifs with k; /-> k : kind i = 1  ⊢ ‖gv (al i) (bb i) (cc i) (X - pt i) - !₂[(bb i + cc i * dst i x y z) * ex i (dst i x y z) / dst i x y z * (x - px i), (bb i + cc i * dst i x y z) * ex i (dst i x y z) / dst i x y z * (y - py i), (bb i + cc i * dst i x y z) * ex i (dst i x y z) / dst i x y z * (z - pz i)]‖ ≤ ger (bb i) (cc i) (dst i x y z) r (ex i (dst i x y z)) (ex i (dst i x y z + r)) (ex i (max 0 (dst i x y z - r))) -/ exacts [G _ _, by simp [gv, hk.resolve_left k]]
  · split_ifs with k; /-> k : kind i = 0  ⊢ (long) -/ exacts [G _ _, by simp [gv]]
lemma ipos {p : Prop} [Decidable p] (h : (0:ℝ) < ((if p then 1 else 0 : ℕ) : ℝ)) : p := by by_contra k; simp [k] at h
lemma fin2_ok {e a b c g ul uh vl vh d r u v s : ℝ} (h : 0 < fin2 e a b c g ul uh vl vh d r) (u1 : ul ≤ u) (u2 : u ≤ uh) (v1 : vl ≤ v) (v2 : v ≤ vh) (s0 : 0 < s) (D : |s-d| ≤ r) : 0 ≤ a*u+b*v+c+(g*u-v-e)/s := by
  obtain ⟨h1,h2⟩ := ipos h
  --> h1 : 0 ≤ ml (a + g / (d + r)) ul uh + ml (b - 1 / (d + r)) vl vh + c - e / (d + r)
  --> h2 : r < d ∧ 0 ≤ ml (a + g / (d - r)) ul uh + ml (b - 1 / (d - r)) vl vh + c - e / (d - r) ∨ 0 ≤ ml g ul uh - vh - e
  have k (t) (h : 0 ≤ ml (a+g/t) ul uh+ml (b-1/t) vl vh+c-e/t) : 0 ≤ a*u+b*v+c+(g*u-v-e)/t := by
    linear_combination h + ml_le (a := a+g/t) u1 u2 + ml_le (a := b-1/t) v1 v2
  rw [abs_le] at D
  --> D : -r ≤ s - d ∧ s - d ≤ r
  rcases le_or_gt 0 (g*u-v-e) with p | p
  --> p : 0 ≤ g * u - v - e
  · refine (k _ h1).trans ?_; gcongr; /-> ⊢ s ≤ d + r -/ linarith
  --> p : g * u - v - e < 0
  rcases h2.symm with h2 | ⟨q,h2⟩
  --> h2 : 0 ≤ ml g ul uh - vh - e
  · linarith [ml_le (a := g) u1 u2]
  --> q : r < d;  h2 : 0 ≤ ml (a + g / (d - r)) ul uh + ml (b - 1 / (d - r)) vl vh + c - e / (d - r)
  have := mul_le_mul_of_nonpos_left (one_div_le_one_div_of_le (sub_pos.2 q) (show d-r ≤ s by linarith)) p.le
  --> this : (g * u - v - e) * (1 / (d - r)) ≤ (g * u - v - e) * (1 / s)
  linear_combination k _ h2 + this
lemma fin1_ok {n} {e t u0 u1 m0 m1 p a b c g d r u m s : ℝ} (h : 0 < fin1 n e t u0 u1 m0 m1 p a b c g d r) (a0 : u0 ≤ u) (a1 : u1 ≤ -u) (b0 : m0 ≤ m) (b1 : m1 ≤ -m) (hm : 0 ≤ m) (s0 : 0 < s) (D : |s-d| ≤ r) :
    (n < 56 → 0 ≤ t → m ≤ t*u^2) ∧ 0 ≤ a*u^2+b*m+c+2*(√(u^2+m)*p)+(g*u^2-m-e)/s := by
  have l : (max 0 (max u0 u1))^2 ≤ u^2 := by
    rw [← sq_abs u]; gcongr; /-> ⊢ max 0 (max u0 u1) ≤ |u| -/ exact max_le (abs_nonneg _) (max_le_max a0 a1)
  have U : u^2 ≤ max (u0^2) (u1^2) := by
    rcases le_total 0 u with h | h
    --> h : 0 ≤ u
    · exact le_max_of_le_right (by nlinarith)
    --> h : u ≤ 0
    · exact le_max_of_le_left (by nlinarith)
  simp only [fin1] at h
  split_ifs at h with k
  swap; /-> k : ¬(0 ≤ p ∧ 0 < max 0 (max u0 u1) ^ 2 + m0 + 1e-16 ∧ (56 ≤ n ∨ -m1 ≤ t * max 0 (max u0 u1) ^ 2));  h : 0 < 0 -/ simp at h
  --> k : 0 ≤ p ∧ 0 < max 0 (max u0 u1) ^ 2 + m0 + 1e-16 ∧ (56 ≤ n ∨ -m1 ≤ t * max 0 (max u0 u1) ^ 2)
  obtain ⟨p0,w0,k⟩ := k
  --> p0 : 0 ≤ p;  w0 : 0 < max 0 (max u0 u1) ^ 2 + m0 + 1e-16
  --> k : 56 ≤ n ∨ -m1 ≤ t * max 0 (max u0 u1) ^ 2
  refine ⟨fun hn t0 => by linarith [k.resolve_left (by omega), mul_le_mul_of_nonneg_left l t0], ?_⟩
  --> ⊢ 0 ≤ a * u ^ 2 + b * m + c + 2 * (√(u ^ 2 + m) * p) + (g * u ^ 2 - m - e) / s
  have F := fin2_ok h l U b0 (by linarith) s0 D
  clear h
  generalize (max 0 (max u0 u1))^2 = ul at *
  --> ul : ℝ;  l : ul ≤ u ^ 2;  w0 : 0 < ul + m0 + 1e-16;  k : 56 ≤ n ∨ -m1 ≤ t * ul
  --> F : 0 ≤ (a + 2 * p / (√(ul + m0 + 1e-16) + √(max (u0 ^ 2) (u1 ^ 2) - m1 + 1e-16))) * u ^ 2 + (b + 2 * p / (√(ul + m0 + 1e-16) + √(max (u0 ^ 2) (u1 ^ 2) - m1 + 1e-16))) * m + (c + 2 * p / (√(ul + m0 + 1e-16) + √(max (u0 ^ 2) (u1 ^ 2) - m1 + 1e-16)) * (√(ul + m0 + 1e-16) * √(max (u0 ^ 2) (u1 ^ 2) - m1 + 1e-16)) - 2 * p * 1e-8) + (g * u ^ 2 - m - e) / s
  generalize max (u0^2) (u1^2) = uh at *
  --> uh : ℝ;  U : u ^ 2 ≤ uh
  --> F : 0 ≤ (a + 2 * p / (√(ul + m0 + 1e-16) + √(uh - m1 + 1e-16))) * u ^ 2 + (b + 2 * p / (√(ul + m0 + 1e-16) + √(uh - m1 + 1e-16))) * m + (c + 2 * p / (√(ul + m0 + 1e-16) + √(uh - m1 + 1e-16)) * (√(ul + m0 + 1e-16) * √(uh - m1 + 1e-16)) - 2 * p * 1e-8) + (g * u ^ 2 - m - e) / s
  have q0 := Real.sqrt_pos.2 w0
  --> q0 : 0 < √(ul + m0 + 1e-16)
  have q1 : √(ul+m0+0.0000000000000001) ≤ √(u^2+m+1e-16) := Real.sqrt_le_sqrt (by linarith)
  have q2 : √(u^2+m+1e-16) ≤ √(uh-m1+0.0000000000000001) := Real.sqrt_le_sqrt (by linarith)
  have q3 : √(u^2+m+1e-16) ≤ √(u^2+m)+1e-8 := Real.sqrt_le_iff.2 ⟨by positivity, by linarith [Real.sq_sqrt (show 0 ≤ u^2+m by positivity), Real.sqrt_nonneg (u^2+m)]⟩
  have q4 := Real.sq_sqrt (show 0 ≤ u^2+m+1e-16 by positivity)
  --> q4 : √(u ^ 2 + m + 1e-16) ^ 2 = u ^ 2 + m + 1e-16
  generalize √(ul+m0+0.0000000000000001) = sl at *
  --> sl : ℝ
  --> F : 0 ≤ (a + 2 * p / (sl + √(uh - m1 + 1e-16))) * u ^ 2 + (b + 2 * p / (sl + √(uh - m1 + 1e-16))) * m + (c + 2 * p / (sl + √(uh - m1 + 1e-16)) * (sl * √(uh - m1 + 1e-16)) - 2 * p * 1e-8) + (g * u ^ 2 - m - e) / s
  --> q0 : 0 < sl;  q1 : sl ≤ √(u ^ 2 + m + 1e-16)
  generalize √(uh-m1+0.0000000000000001) = su at *
  --> su : ℝ;  q2 : √(u ^ 2 + m + 1e-16) ≤ su
  --> F : 0 ≤ (a + 2 * p / (sl + su)) * u ^ 2 + (b + 2 * p / (sl + su)) * m + (c + 2 * p / (sl + su) * (sl * su) - 2 * p * 1e-8) + (g * u ^ 2 - m - e) / s
  have : (u^2+m+sl*su)/(sl+su) ≤ √(u^2+m+1e-16) := by
    rw [div_le_iff₀ (by linarith)]; /-> ⊢ u ^ 2 + m + sl * su ≤ √(u ^ 2 + m + 1e-16) * (sl + su) -/ linarith [mul_nonneg (sub_nonneg.2 q1) (sub_nonneg.2 q2)]
  linear_combination F + (2*p) * this.trans q3
def Good (i : ℕ) : Prop := 0.00001 ≤ al i ∧ al i ≤ 1000 ∧ 0 ≤ bb i ∧ bb i ≤ 1000 ∧ |cc i| ≤ 1000 ∧ sh i ≤ 10 ∧ nru (px i) (py i) (pz i) ≤ 1000 ∧ 0 ≤ am i 3 ∧ (kind i = 1 ∨ bb i = 0) ∧ (i%400 < 56 ∨ i%400 = 200 ∨ bb i = 0)
structure Ok (o : ℕ) : Prop where
  ho : o = 0 ∨ o = 400
  g : ∀ i < 800, Good i
  c : 56 ≤ cnt o ∧ cnt o ≤ 200 ∧ 1 ≤ cnt (o+200) ∧ cnt (o+200) ≤ 200
  z : ∀ m < 56, 0 ≤ nu0 m ∧ nu0 m ≤ 8
variable {o : ℕ}
lemma Ok.sum (k : Ok o) {M} [AddCommMonoid M] (f : ℕ → M) : ∑ i ∈ II o, f i = ∑ m ∈ range (cnt o), f (o+m) + ∑ m ∈ range (cnt (o+200)), f (o+200+m) := by
  have := k.c
  --> this : 56 ≤ cnt o ∧ cnt o ≤ 200 ∧ 1 ≤ cnt (o + 200) ∧ cnt (o + 200) ≤ 200
  rw [II, sum_union (by simp only [disjoint_left, mem_Ico]; /-> ⊢ ∀ ⦃a : ℕ⦄, o ≤ a ∧ a < o + cnt o → ¬(o + 200 ≤ a ∧ a < o + 200 + cnt (o + 200)) -/ omega)]
  --> ⊢ ∑ x ∈ Ico o (o + cnt o), f x + ∑ x ∈ Ico (o + 200) (o + 200 + cnt (o + 200)), f x = …
  simp only [sum_Ico_eq_sum_range, Nat.add_sub_cancel_left]
lemma Ok.mem (k : Ok o) {i} (h : i ∈ II o) : Good i := k.g i (by have := k.c; have := k.ho; simp [II] at h; /-> this✝ : 56 ≤ cnt o ∧ cnt o ≤ 200 ∧ 1 ≤ cnt (o + 200) ∧ cnt (o + 200) ≤ 200;  this : o = 0 ∨ o = 400;  h : o ≤ i ∧ i < o + cnt o ∨ o + 200 ≤ i ∧ i < o + 200 + cnt (o + 200)  ⊢ i < 800 -/ omega)
lemma Good.a {i} (h : Good i) : 0 < al i := by linarith [h.1]
lemma Good.m {i} (h : Good i) : 0 ≤ am i 3 := h.2.2.2.2.2.2.2.1
def nuc (m : ℕ) : Space := !₂[nu1 m, nu2 m, nu3 m]
lemma pt_nuc (ho : o = 0 ∨ o = 400) {m} (h : m < 56) : pt (o+m) = nuc m := by
  simp only [pt, px, py, pz, show (o+m)%400 = m by omega, h, if_true, nuc]
def V0 (x : Space) := ∑ m ∈ range 56, nu0 m/‖x-nuc m‖
def Phi (o : ℕ) (x : Space) := QQ o x - ww o x*(1/‖x-pt (o+200)‖+V0 x+kz o) + 2*(√(ww o x)*PP o x) - 1/‖x-pt (o+200)‖ + 1/‖x-pt (600-o)‖ + eps o
def Cube (X : Space) (x y z h : ℝ) : Prop := |X 0-x| ≤ h ∧ |X 1-y| ≤ h ∧ |X 2-z| ≤ h
lemma Cube.ball {X x y z h} (c : Cube X x y z h) : ‖X - !₂[x,y,z]‖ ≤ 1.7321*h := by
  have h0 := (abs_nonneg _).trans c.1
  --> h0 : 0 ≤ h
  have q {a} (k : |a| ≤ h) : a^2 ≤ h^2 := sq_le_sq' (abs_le.1 k).1 (abs_le.1 k).2
  rw [nrm_eq]; change nrm (X 0-x) (X 1-y) (X 2-z) ≤ _
  --> ⊢ nrm (X.ofLp 0 - x) (X.ofLp 1 - y) (X.ofLp 2 - z) ≤ 1.7321 * h
  exact Real.sqrt_le_iff.2 ⟨by positivity, by linarith [q c.1, q c.2.1, q c.2.2, sq_nonneg h]⟩
lemma grid_ex {x c h : ℝ} {n : ℕ} (hn : 0 < n) (k : |x-c| ≤ h) : ∃ j < n, |x-grid j n c h| ≤ h/n := by
  rw [abs_le] at k
  --> k : -h ≤ x - c ∧ x - c ≤ h
  have key (m : ℕ) : x ≤ c-h+2*(m+1)*(h/n) → ∃ j ≤ m, |x-grid j n c h| ≤ h/n := by
    induction m with
    --> ⊢ x ≤ c - h + 2 * (↑0 + 1) * (h / ↑n) → ∃ j ≤ 0, |x - grid j n c h| ≤ h / ↑n
    | zero => intro p; /-> p : x ≤ c - h + 2 * (↑0 + 1) * (h / ↑n) -/ exact ⟨0, le_rfl, by rw [abs_le, grid]; push_cast at *; /-> p : x ≤ c - h + 2 * (0 + 1) * (h / ↑n)  ⊢ -(h / ↑n) ≤ x - (c - h + (2 * 0 + 1) * (h / ↑n)) ∧ x - (c - h + (2 * 0 + 1) * (h / ↑n)) ≤ h / ↑n -/ constructor <;> linarith⟩
    | succ m ih =>
      --> ih : x ≤ c - h + 2 * (↑m + 1) * (h / ↑n) → ∃ j ≤ m, |x - grid j n c h| ≤ h / ↑n
      --> ⊢ x ≤ c - h + 2 * (↑(m + 1) + 1) * (h / ↑n) → ∃ j ≤ m + 1, |x - grid j n c h| ≤ h / ↑n
      intro p
      --> p : x ≤ c - h + 2 * (↑(m + 1) + 1) * (h / ↑n)
      by_cases q : x ≤ c-h+2*(m+1)*(h/n)
      --> q : x ≤ c - h + 2 * (↑m + 1) * (h / ↑n)
      · obtain ⟨j,a,b⟩ := ih q; /-> j : ℕ;  a : j ≤ m;  b : |x - grid j n c h| ≤ h / ↑n -/ exact ⟨j, by omega, b⟩
      --> q : ¬x ≤ c - h + 2 * (↑m + 1) * (h / ↑n)
      exact ⟨m+1, le_rfl, by rw [abs_le, grid]; push_cast at *; /-> p : x ≤ c - h + 2 * (↑m + 1 + 1) * (h / ↑n)  ⊢ -(h / ↑n) ≤ x - (c - h + (2 * (↑m + 1) + 1) * (h / ↑n)) ∧ x - (c - h + (2 * (↑m + 1) + 1) * (h / ↑n)) ≤ h / ↑n -/ constructor <;> linarith⟩
  obtain ⟨j,a,b⟩ := key (n-1) (by rw [Nat.cast_pred hn, sub_add_cancel, mul_assoc, mul_div_cancel₀ _ (by positivity)]; /-> ⊢ x ≤ c - h + 2 * h -/ linarith)
  --> j : ℕ;  a : j ≤ n - 1;  b : |x - grid j n c h| ≤ h / ↑n
  exact ⟨j, by omega, b⟩
lemma dip_ok {X : Space} {x y z r : ℝ} (h : ‖X - !₂[x,y,z]‖ ≤ r) (hX : ∀ i, 0 < ‖X-pt i‖) (i j) :
    dip (dst i x y z) (dst j x y z) r (dst i (px j) (py j) (pz j)) ≤ 1/‖X-pt j‖-1/‖X-pt i‖+(if r+0.7 < dst i x y z ∧ r < dst j x y z then 0 else 1)/‖X-pt i‖ := by
  obtain ⟨a1,a2⟩ := abs_le.1 (dbd h i)
  --> a1 : -r ≤ ‖X - pt i‖ - dst i x y z;  a2 : ‖X - pt i‖ - dst i x y z ≤ r
  obtain ⟨b1,b2⟩ := abs_le.1 (dbd h j)
  --> b1 : -r ≤ ‖X - pt j‖ - dst j x y z;  b2 : ‖X - pt j‖ - dst j x y z ≤ r
  have a0 := hX i; have b0 := hX j
  --> a0 : 0 < ‖X - pt i‖;  b0 : 0 < ‖X - pt j‖
  have n : dst i x y z^2-dst j x y z^2-2*r*dst i (px j) (py j) (pz j) ≤ ‖X-pt i‖^2-‖X-pt j‖^2 := by
    rw [show dst i (px j) (py j) (pz j) = ‖pt j-pt i‖ from dst_eq ..]
    --> ⊢ dst i x y z ^ 2 - dst j x y z ^ 2 - 2 * r * ‖pt j - pt i‖ ≤ ‖X - pt i‖ ^ 2 - ‖X - pt j‖ ^ 2
    have := (abs_le.1 ((abs_real_inner_le_norm (X - !₂[x,y,z]) (pt j-pt i)).trans (mul_le_mul_of_nonneg_right h (norm_nonneg _)))).1
    --> this : -(r * ‖pt j - pt i‖) ≤ inner ℝ (X - !₂[x, y, z]) (pt j - pt i)
    simp only [inner_sub_left, inner_sub_right] at this
    --> this : -(r * ‖pt j - pt i‖) ≤ inner ℝ X (pt j) - inner ℝ !₂[x, y, z] (pt j) - (inner ℝ X (pt i) - inner ℝ !₂[x, y, z] (pt i))
    simp only [dst_eq, norm_sub_sq_real]; /-> ⊢ ‖!₂[x, y, z]‖ ^ 2 - 2 * inner ℝ !₂[x, y, z] (pt i) + ‖pt i‖ ^ 2 - (‖!₂[x, y, z]‖ ^ 2 - 2 * inner ℝ !₂[x, y, z] (pt j) + ‖pt j‖ ^ 2) - 2 * r * ‖pt j - pt i‖ ≤ ‖X‖ ^ 2 - 2 * inner ℝ X (pt i) + ‖pt i‖ ^ 2 - (‖X‖ ^ 2 - 2 * inner ℝ X (pt j) + ‖pt j‖ ^ 2) -/ linarith
  simp only [dip]
  generalize dst i x y z^2-dst j x y z^2-2*r*dst i (px j) (py j) (pz j) = A at *
  --> A : ℝ;  n : A ≤ ‖X - pt i‖ ^ 2 - ‖X - pt j‖ ^ 2
  --> ⊢ (if … then min (A / ((dst i x y z + r) * (dst j x y z + r) * (dst i x y z + r + (dst j x y z + r)))) (A / ((dst i x y z - r) * (dst j x y z - r) * (dst i x y z - r + (dst j x y z - r)))) else 1 / (dst j x y z + r)) ≤ 1 / ‖X - pt j‖ - 1 / ‖X - pt i‖ + (if r + 0.7 < dst i x y z ∧ r < dst j x y z then 0 else 1) / ‖X - pt i‖
  generalize dst i x y z = d at *
  --> d : ℝ;  a1 : -r ≤ ‖X - pt i‖ - d;  a2 : ‖X - pt i‖ - d ≤ r
  --> ⊢ (if r + 0.7 < d ∧ r < dst j x y z then min (A / ((d + r) * (dst j x y z + r) * (d + r + (dst j x y z + r)))) (A / ((d - r) * (dst j x y z - r) * (d - r + (dst j x y z - r)))) else 1 / (dst j x y z + r)) ≤ 1 / ‖X - pt j‖ - 1 / ‖X - pt i‖ + (if r + 0.7 < d ∧ r < dst j x y z then 0 else 1) / ‖X - pt i‖
  generalize dst j x y z = f at *
  --> f : ℝ;  b1 : -r ≤ ‖X - pt j‖ - f;  b2 : ‖X - pt j‖ - f ≤ r
  --> ⊢ (if r + 0.7 < d ∧ r < f then min (A / ((d + r) * (f + r) * (d + r + (f + r)))) (A / ((d - r) * (f - r) * (d - r + (f - r)))) else 1 / (f + r)) ≤ 1 / ‖X - pt j‖ - 1 / ‖X - pt i‖ + (if r + 0.7 < d ∧ r < f then 0 else 1) / ‖X - pt i‖
  generalize ‖X-pt i‖ = a at *
  --> a : ℝ;  a0 : 0 < a;  n : A ≤ a ^ 2 - ‖X - pt j‖ ^ 2;  a1 : -r ≤ a - d;  a2 : a - d ≤ r
  --> ⊢ … ≤ 1 / ‖X - pt j‖ - 1 / a + … / a
  generalize ‖X-pt j‖ = b at *
  --> b : ℝ;  b0 : 0 < b;  b1 : -r ≤ b - f;  b2 : b - f ≤ r;  n : A ≤ a ^ 2 - b ^ 2
  --> ⊢ … ≤ 1 / b - 1 / a + …
  have e : A/(a*b*(a+b)) ≤ 1/b-1/a+0/a := (div_le_div_of_nonneg_right n (by positivity)).trans (le_of_eq (by field_simp; /-> ⊢ a ^ 2 - b ^ 2 = (a + b) * (a - b + b * 0) -/ ring))
  split_ifs with p
  --> p : r + 0.7 < d ∧ r < f  ⊢ … ≤ 1 / b - 1 / a + 0 / a
  by_cases q : 0 ≤ A
  --> q : 0 ≤ A
  · refine min_le_of_left_le (le_trans ?_ e)
    --> ⊢ A / ((d + r) * (f + r) * (d + r + (f + r))) ≤ A / (a * b * (a + b))
    have : 0 < d+r := by linarith
    have : 0 < f+r := by linarith
    gcongr _ / (?_ * ?_ * (?_ + ?_)) <;> linarith
  --> q : ¬0 ≤ A
  · refine min_le_of_right_le (le_trans ?_ e)
    --> ⊢ A / ((d - r) * (f - r) * (d - r + (f - r))) ≤ A / (a * b * (a + b))
    have : 0 < d-r := by linarith [p.1]
    have : 0 < f-r := by linarith [p.2]
    rw [div_eq_mul_one_div A, div_eq_mul_one_div A]
    --> ⊢ A * (1 / ((d - r) * (f - r) * (d - r + (f - r)))) ≤ A * (1 / (a * b * (a + b)))
    refine mul_le_mul_of_nonpos_left ?_ (not_le.1 q).le
    --> ⊢ 1 / (a * b * (a + b)) ≤ 1 / ((d - r) * (f - r) * (d - r + (f - r)))
    gcongr _ / (?_ * ?_ * (?_ + ?_)) <;> linarith
  --> p : ¬(r + 0.7 < d ∧ r < f)  ⊢ 1 / (f + r) ≤ 1 / b - 1 / a + 1 / a
  · rw [sub_add_cancel]; gcongr; /-> ⊢ b ≤ f + r -/ linarith
lemma cell_ok (k : Ok o) {n ns t x y z h X} (H : 0 < cell o n ns t x y z h) (t0 : 0 ≤ t) (h0 : 0 < h) (n0 : 0 < ns) (C : Cube X x y z h) (hX : ∀ i, 0 < ‖X-pt i‖) : 0 ≤ Phi o X := by
  obtain ⟨H1,H2,H3⟩ := ipos H
  --> H1 : ∀ m < cnt o, 0 < (fun m => dst (o + m) x y z) m
  --> H2 : ∀ m < 56, 1.7321 * h < (fun m => dst (o + m) x y z) m ∨ m = n ∧ 0 ≤ snum o m n t ((fun m => ex (o + m) ((fun m => dst (o + m) x y z) m + 1.7321 * h)) m)
  obtain ⟨a,ha,ca⟩ := grid_ex n0 C.1
  --> a : ℕ;  ha : a < ns;  ca : |X.ofLp 0 - grid a ns x h| ≤ h / ↑ns
  obtain ⟨b,hb,cb⟩ := grid_ex n0 C.2.1
  --> b : ℕ;  hb : b < ns;  cb : |X.ofLp 1 - grid b ns y h| ≤ h / ↑ns
  obtain ⟨c,hc,cd⟩ := grid_ex n0 C.2.2
  --> c : ℕ;  hc : c < ns;  cd : |X.ofLp 2 - grid c ns z h| ≤ h / ↑ns
  have F := H3 a ha b hb c hc
  clear H H3
  have B1 := C.ball
  --> B1 : ‖X - !₂[x, y, z]‖ ≤ 1.7321 * h
  have B2 := Cube.ball ⟨ca,cb,cd⟩
  --> B2 : ‖X - !₂[grid a ns x h, grid b ns y h, grid c ns z h]‖ ≤ 1.7321 * (h / ↑ns)
  have ip {p : Prop} [Decidable p] {a : ℝ} (h : 0 < if p then a else 0) : p ∧ 0 < a := by split_ifs at h with q; /-> q : p;  h : 0 < a -/ exacts [⟨q,h⟩, by simp at h]
  obtain ⟨H4,F⟩ := ip F
  --> H4 : ∀ m < cnt (o + 200), 0 < (fun m => dst (o + 200 + m) (grid a ns x h) (grid b ns y h) (grid c ns z h)) m
  have kc := k.c; have ko := k.ho
  --> kc : 56 ≤ cnt o ∧ cnt o ≤ 200 ∧ 1 ≤ cnt (o + 200) ∧ cnt (o + 200) ≤ 200;  ko : o = 0 ∨ o = 400
  have E := (Enc.sum (cnt (o+200)) fun m hm => have g := k.g (o+200+m) (by omega); enc1 o (o+200+m) g.m B2 (by positivity) g.a g.2.2.1 g.2.2.2.2.2.2.2.2.1 (hX _) (H4 m hm)).add
    (Enc.sum (cnt o) fun m hm => have g := k.g (o+m) (by omega); enc1 o (o+m) g.m B1 (by positivity) g.a g.2.2.1 g.2.2.2.2.2.2.2.2.1 (hX _) (H1 m hm))
  let x' := grid a ns x h; let y' := grid b ns y h; let z' := grid c ns z h
  let r := 1.7321*h; let R := 1.7321*(h/ns)
  let L (q) := ∑ m ∈ range (cnt (o+200)), cm o (o+200+m) q x' y' z' R + ∑ m ∈ range (cnt o), cm o (o+m) q x y z r
  replace E : Enc L (uu o 0 X) (uu o 3 X) (BB o X) (PP o X) (DD o X) (GG o X) (GU o X) := by
    have s {M : Type} [AddCommMonoid M] (f : ℕ → M) := (k.sum f).trans (add_comm _ _)
    --> s : ∀ {M : Type} [inst : AddCommMonoid M] (f : ℕ → M), ∑ i ∈ II o, f i = ∑ m ∈ range (cnt (o + 200)), f (o + 200 + m) + ∑ m ∈ range (cnt o), f (o + m)
    simp only [uu, BB, PP, DD, GG, GU, s]; exact E
  let d (m) := dst (o+m) x y z
  replace F : 0 < fin1 n (if R+0.7 < dst (o+200) x' y' z' ∧ R < dst (600-o) x' y' z' then 0 else 1) t (L 0) (L 1) (L 2) (L 3) (L 5) (∑ m ∈ range 56, Numerics.sdiv (snum o m n t (ex (o+m) (d m+r))) (d m) r - kz o + L 6 - (nru (L 7) (L 8) (L 9)+L 10)^2/2) (∑ m ∈ range 56, (if m = n then 0 else -nu0 m/(d m-r)) - kz o) (L 4-(nru (L 11) (L 12) (L 13)+L 14)^2/2+dip (dst (o+200) x' y' z') (dst (600-o) x' y' z') R (dst (o+200) (px (600-o)) (py (600-o)) (pz (600-o)))+eps o) (bb (o+200)*ex (o+200) (dst (o+200) x' y' z'+R)-1) (dst (o+200) x' y' z') R := F
  clear_value L
  obtain ⟨e0,e1,e2,e3,e4,e5,e6,e7,e8⟩ := E
  --> e0 : L 0 ≤ uu o 0 X;  e1 : L 1 ≤ -uu o 0 X;  e2 : L 2 ≤ uu o 3 X;  e3 : L 3 ≤ -uu o 3 X
  --> e4 : L 4 ≤ BB o X;  e5 : L 5 ≤ PP o X;  e6 : L 6 ≤ DD o X;  e7 : ‖GG o X - !₂[L 7, L 8, L 9]‖ ≤ L 10
  --> e8 : ‖GU o X - !₂[L 11, L 12, L 13]‖ ≤ L 14
  have m0 : 0 ≤ uu o 3 X := sum_nonneg fun i h => mul_nonneg (k.mem h).m (Real.exp_pos _).le
  obtain ⟨T,F⟩ := fin1_ok F e0 e1 e2 e3 m0 (hX _) (dbd B2 _)
  --> T : n < 56 → 0 ≤ t → uu o 3 X ≤ t * uu o 0 X ^ 2
  --> F : 0 ≤ … * uu o 0 X ^ 2 + … * uu o 3 X + … + 2 * (√(uu o 0 X ^ 2 + uu o 3 X) * L 5) + (… * uu o 0 X ^ 2 - uu o 3 X - if R + 0.7 < dst (o + 200) x' y' z' ∧ R < dst (600 - o) x' y' z' then 0 else 1) / ‖X - pt (o + 200)‖
  have nv {g : Space} {a b c e} (h : ‖g - !₂[a,b,c]‖ ≤ e) : ‖g‖^2 ≤ (nru a b c+e)^2 := by
    gcongr; have : ‖(!₂[a,b,c] : Space)‖ ≤ nru a b c := nru_le _
    --> ⊢ ‖g‖ ≤ nru a b c + e
    linarith only [this, h, norm_sub_norm_le g !₂[a,b,c]]
  have q1 := dip_ok (x := x') (y := y') (z := z') (r := R) B2 hX (o+200) (600-o)
  --> q1 : dip (dst (o + 200) x' y' z') (dst (600 - o) x' y' z') R (dst (o + 200) (px (600 - o)) (py (600 - o)) (pz (600 - o))) ≤ 1 / ‖X - pt (600 - o)‖ - 1 / ‖X - pt (o + 200)‖ + (if R + 0.7 < dst (o + 200) x' y' z' ∧ R < dst (600 - o) x' y' z' then 0 else 1) / ‖X - pt (o + 200)‖
  have q2 : bb (o+200)*ex (o+200) (dst (o+200) x' y' z'+R)/‖X-pt (o+200)‖ ≤ bb (o+200)*ee (o+200) X/‖X-pt (o+200)‖ := by
    have g := k.g (o+200) (by omega)
    --> g : Good (o + 200)
    have := g.2.2.1
    --> this : 0 ≤ bb (o + 200)
    gcongr; /-> ⊢ ex (o + 200) (dst (o + 200) x' y' z' + R) ≤ ee (o + 200) X -/ exact (ex_bd g.a (hX _).le (dbd B2 _)).1
  have q3 : SS o X = ∑ m ∈ range 56, bb (o+m)*ee (o+m) X/‖X-pt (o+m)‖ + bb (o+200)*ee (o+200) X/‖X-pt (o+200)‖ := by
    have Z (i) (h : i < 800 ∧ 56 ≤ i%400 ∧ i%400 ≠ 200) : bb i*ee i X/‖X-pt i‖ = 0 := by
      simp [((k.g i h.1).2.2.2.2.2.2.2.2.2.resolve_left (by omega)).resolve_left h.2.2]
    rw [SS, k.sum]; refine congrArg₂ _ ?_ ?_
    --> ⊢ ∑ m ∈ range (cnt o), … = ∑ m ∈ range 56, bb (o + m) * ee (o + m) X / ‖X - pt (o + m)‖
    · exact (sum_subset (range_mono kc.1) fun m a b => Z _ (by rw [mem_range] at a b; omega)).symm
    --> ⊢ ∑ m ∈ range (cnt (o + 200)), bb (o + 200 + m) * ee (o + 200 + m) X / ‖X - pt (o + 200 + m)‖ = …
    · exact sum_eq_single_of_mem 0 (mem_range.2 (by omega)) fun m a b => Z _ (by rw [mem_range] at a; omega)
  have q4 : uu o 0 X^2 * ∑ m ∈ range 56, Numerics.sdiv (snum o m n t (ex (o+m) (d m+r))) (d m) r + uu o 3 X * ∑ m ∈ range 56, (if m = n then 0 else -nu0 m/(d m-r)) ≤ uu o 0 X^2 * ∑ m ∈ range 56, bb (o+m)*ee (o+m) X/‖X-pt (o+m)‖ - (uu o 0 X^2+uu o 3 X)*V0 X := by
    simp only [V0, mul_sum, ← sum_add_distrib, ← sum_sub_distrib]
    --> ⊢ ∑ x ∈ range 56, (uu o 0 X ^ 2 * sdiv (snum o x n t (ex (o + x) (d x + r))) (d x) r + uu o 3 X * if x = n then 0 else -nu0 x / (d x - r)) ≤ ∑ x ∈ range 56, (uu o 0 X ^ 2 * (bb (o + x) * ee (o + x) X / ‖X - pt (o + x)‖) - (uu o 0 X ^ 2 + uu o 3 X) * (nu0 x / ‖X - nuc x‖))
    refine sum_le_sum fun m hm => ?_
    --> m : ℕ;  hm : m ∈ range 56
    --> ⊢ (uu o 0 X ^ 2 * sdiv (snum o m n t (ex (o + m) (d m + r))) (d m) r + uu o 3 X * if m = n then 0 else -nu0 m / (d m - r)) ≤ uu o 0 X ^ 2 * (bb (o + m) * ee (o + m) X / ‖X - pt (o + m)‖) - (uu o 0 X ^ 2 + uu o 3 X) * (nu0 m / ‖X - nuc m‖)
    rw [mem_range] at hm
    --> hm : m < 56
    rw [← pt_nuc ko hm]
    --> ⊢ … ≤ … - (uu o 0 X ^ 2 + uu o 3 X) * (nu0 m / ‖X - pt (o + m)‖)
    have g := k.g (o+m) (by omega)
    --> g : Good (o + m)
    have b0 := g.2.2.1
    --> b0 : 0 ≤ bb (o + m)
    have s0 := hX (o+m)
    --> s0 : 0 < ‖X - pt (o + m)‖
    have z0 := (k.z m hm).1
    --> z0 : 0 ≤ nu0 m
    have D : |‖X-pt (o+m)‖-d m| ≤ r := dbd B1 _
    have l : ex (o+m) (d m+r) ≤ ee (o+m) X := (ex_bd g.a s0.le D).1
    have J : r < d m ∨ m = n ∧ 0 ≤ snum o m n t (ex (o+m) (d m+r)) := H2 m hm
    clear_value d r
    clear * - b0 s0 z0 D l J T t0 m0 hm
    generalize ‖X-pt (o+m)‖ = s at *
    --> s : ℝ;  s0 : 0 < s;  D : |s - d m| ≤ r
    --> ⊢ … ≤ uu o 0 X ^ 2 * (bb (o + m) * ee (o + m) X / s) - (uu o 0 X ^ 2 + uu o 3 X) * (nu0 m / s)
    rw [abs_le] at D
    --> D : -r ≤ s - d m ∧ s - d m ≤ r
    have iv (p : r < d m) : 1/s ≤ 1/(d m-r) := one_div_le_one_div_of_le (by linarith) (by linarith)
    have S (a) (h : r < d m ∨ 0 ≤ a) : Numerics.sdiv a (d m) r ≤ a/s := by
      unfold Numerics.sdiv; split_ifs with p
      --> p : 0 ≤ a  ⊢ a / (d m + r) ≤ a / s
      · gcongr; /-> ⊢ s ≤ d m + r -/ linarith
      --> p : ¬0 ≤ a  ⊢ a / (d m - r) ≤ a / s
      · linear_combination mul_le_mul_of_nonpos_left (iv (h.resolve_right p)) (not_le.1 p).le
    replace S := S _ (J.imp_right And.right)
    --> S : sdiv (snum o m n t (ex (o + m) (d m + r))) (d m) r ≤ snum o m n t (ex (o + m) (d m + r)) / s
    generalize Numerics.sdiv _ _ _ = v at *
    --> v : ℝ;  S : v ≤ snum o m n t (ex (o + m) (d m + r)) / s  ⊢ (uu o 0 X ^ 2 * v + …) ≤ …
    unfold snum at S
    --> S : v ≤ (bb (o + m) * ex (o + m) (d m + r) - nu0 m * if m = n then 1 + t else 1) / s
    split_ifs at S ⊢ with p
    --> p : m = n;  S : v ≤ (bb (o + m) * ex (o + m) (d m + r) - nu0 m * (1 + t)) / s
    --> ⊢ uu o 0 X ^ 2 * v + uu o 3 X * 0 ≤ …
    · linear_combination uu o 0 X^2*S + (uu o 0 X^2*bb (o+m)/s)*l + (nu0 m/s)*T (by omega) t0
    --> p : ¬m = n;  S : v ≤ (bb (o + m) * ex (o + m) (d m + r) - nu0 m * 1) / s
    --> ⊢ uu o 0 X ^ 2 * v + uu o 3 X * (-nu0 m / (d m - r)) ≤ …
    · linear_combination uu o 0 X^2*S + (uu o 0 X^2*bb (o+m)/s)*l + (nu0 m*uu o 3 X)*iv (by tauto)
  simp only [Phi, QQ, ww, q3]
  --> ⊢ 0 ≤ (∑ m ∈ range 56, bb (o + m) * ee (o + m) X / ‖X - pt (o + m)‖ + bb (o + 200) * ee (o + 200) X / ‖X - pt (o + 200)‖ + DD o X - ‖GG o X‖ ^ 2 / 2) * uu o 0 X ^ 2 - ‖GU o X‖ ^ 2 / 2 + BB o X - (uu o 0 X ^ 2 + uu o 3 X) * (1 / ‖X - pt (o + 200)‖ + V0 X + kz o) + 2 * (√(uu o 0 X ^ 2 + uu o 3 X) * PP o X) - 1 / ‖X - pt (o + 200)‖ + 1 / ‖X - pt (600 - o)‖ + eps o
  linear_combination F + q1 + q4 + e4 + uu o 0 X^2*q2 + uu o 0 X^2*e6 + (uu o 0 X^2/2)*nv e7 + (1/2)*nv e8 + (2*√(uu o 0 X^2+uu o 3 X))*e5
end QM
end
end

-- Module Ta
section
noncomputable section
namespace QM
open Finset Numerics
lemma am_le {i} (g : Good i) (k) : |am i k| ≤ 1000 := by unfold am; split_ifs; /-> h✝ : kind i = k  ⊢ |cc i| ≤ 1000 -/ exacts [g.2.2.2.2.1, by simp]
lemma small {i X} (g : Good i) (h : 1e21 ≤ ‖X-pt i‖) {c : ℝ} (hc : |c| ≤ 1e10*‖X-pt i‖^2) : |c*ee i X| ≤ 1e-15 := by
  unfold ee; generalize ‖X-pt i‖ = r at *
  --> r : ℝ;  h : 1e21 ≤ r;  hc : |c| ≤ 1e10 * r ^ 2  ⊢ |c * Real.exp (-al i * r ^ 2)| ≤ 1e-15
  have a := g.a; have a1 := g.1
  --> a : 0 < al i;  a1 : 1e-5 ≤ al i
  rw [neg_mul, Real.exp_neg, ← div_eq_mul_inv, abs_div, Real.abs_exp, div_le_iff₀ (Real.exp_pos _)]
  --> ⊢ |c| ≤ 1e-15 * Real.exp (al i * r ^ 2)
  have p : 0 ≤ al i*r^2 := by positivity
  have := Real.quadratic_le_exp_of_nonneg p
  --> this : 1 + al i * r ^ 2 + (al i * r ^ 2) ^ 2 / 2 ≤ Real.exp (al i * r ^ 2)
  have : (1/100000*r^2)^2 ≤ (al i*r^2)^2 := by gcongr; /-> ⊢ 1 / 100000 ≤ al i -/ linarith
  have : (10^21)^2*r^2 ≤ r^2*r^2 := by gcongr; /-> ⊢ 10 ^ 21 ≤ r -/ linarith
  linarith [sq_nonneg r]
lemma tail_ok {o X} (k : Ok o) (hk : kz o ≤ 100) (he : 0.00001 ≤ eps o) (hX : 2e21 ≤ ‖X‖) : 0 ≤ Phi o X := by
  have far {i} (g : Good i) : 1e21 ≤ ‖X-pt i‖ := by
    have : ‖pt i‖ ≤ 1000 := (nru_le _).trans g.2.2.2.2.2.2.1
    linarith [norm_sub_norm_le X (pt i)]
  have ko := k.ho
  --> ko : o = 0 ∨ o = 400
  have S {M : Type} [NormedAddCommGroup M] (f : ℕ → M) (h : ∀ i, Good i → ‖f i‖ ≤ 1e-15) : ‖∑ i ∈ II o, f i‖ ≤ 1e-12 := by
    refine (norm_sum_le_of_le _ fun i hi => h i (k.mem hi)).trans ?_
    --> ⊢ ∑ b ∈ II o, 1e-15 ≤ 1e-12
    have a : (cnt o:ℝ) ≤ 200 := by exact_mod_cast k.c.2.1
    have b : (cnt (o+200):ℝ) ≤ 200 := by exact_mod_cast k.c.2.2.2
    rw [k.sum]; simp only [sum_const, card_range, nsmul_eq_mul]; /-> ⊢ ↑(cnt o) * 1e-15 + ↑(cnt (o + 200)) * 1e-15 ≤ 1e-12 -/ linarith
  have U (j) : |uu o j X| ≤ 1e-12 := S (M := ℝ) _ fun i g => small g (far g) (by nlinarith [am_le g j, far g])
  have B : |BB o X| ≤ 1e-12 := S (M := ℝ) _ fun i g => by
    --> i : ℕ;  g : Good i  ⊢ ‖am i 3 * (al i * (↑(sh i) + 3 / 2 - al i * ‖X - pt i‖ ^ 2) * ee i X)‖ ≤ 1e-15
    rw [← mul_assoc]; refine small g (far g) ?_
    --> ⊢ |am i 3 * (al i * (↑(sh i) + 3 / 2 - al i * ‖X - pt i‖ ^ 2))| ≤ 1e10 * ‖X - pt i‖ ^ 2
    have s : (sh i:ℝ) ≤ 10 := by exact_mod_cast g.2.2.2.2.2.1
    have a := g.a
    --> a : 0 < al i
    rw [abs_mul, abs_mul]; grw [abs_sub, am_le g 3]
    --> ⊢ 1000 * (|al i| * (|↑(sh i) + 3 / 2| + |al i * ‖X - pt i‖ ^ 2|)) ≤ 1e10 * ‖X - pt i‖ ^ 2
    rw [abs_of_pos a, abs_of_nonneg (by positivity), abs_of_nonneg (by positivity)]
    --> ⊢ 1000 * (al i * (↑(sh i) + 3 / 2 + al i * ‖X - pt i‖ ^ 2)) ≤ 1e10 * ‖X - pt i‖ ^ 2
    grw [s, g.2.1, g.2.1]; /-> ⊢ 1000 * (1000 * (10 + 3 / 2 + 1000 * ‖X - pt i‖ ^ 2)) ≤ 1e10 * ‖X - pt i‖ ^ 2 -/ nlinarith [far g]
  have D : |DD o X| ≤ 1e-12 := S (M := ℝ) _ fun i g => small g (far g) (by
    --> i : ℕ;  g : Good i
    --> ⊢ |3 / 2 * am i 1 - al i * (bb i * ‖X - pt i‖ + am i 1 * ‖X - pt i‖ ^ 2)| ≤ 1e10 * ‖X - pt i‖ ^ 2
    have a := g.a; have b := g.2.2.1
    --> a : 0 < al i;  b : 0 ≤ bb i
    grw [abs_sub]; simp only [abs_mul]; grw [abs_add_le]
    --> ⊢ |3 / 2| * |am i 1| + |al i| * (|bb i * ‖X - pt i‖| + |am i 1 * ‖X - pt i‖ ^ 2|) ≤ 1e10 * ‖X - pt i‖ ^ 2
    simp only [abs_mul, abs_norm, abs_pow, abs_of_pos a, abs_of_nonneg b]
    --> ⊢ |3 / 2| * |am i 1| + al i * (bb i * ‖X - pt i‖ + |am i 1| * ‖X - pt i‖ ^ 2) ≤ 1e10 * ‖X - pt i‖ ^ 2
    grw [am_le g 1, g.2.1, g.2.2.2.1]; rw [abs_of_pos (by norm_num)]; /-> ⊢ 3 / 2 * 1000 + 1000 * (1000 * ‖X - pt i‖ + 1000 * ‖X - pt i‖ ^ 2) ≤ 1e10 * ‖X - pt i‖ ^ 2 -/ nlinarith [far g])
  have gg {i b c} (g : Good i) (hb : |b| ≤ 1000) (hc : |c| ≤ 1e7) : ‖gv (al i) b c (X-pt i)‖ ≤ 1e-15 := by
    rw [gv, norm_smul, norm_div, norm_norm, div_mul_cancel₀ _ (by linarith [far g])]
    --> ⊢ ‖(b + c * ‖X - pt i‖) * Real.exp (-al i * ‖X - pt i‖ ^ 2)‖ ≤ 1e-15
    refine small g (far g) ?_
    --> ⊢ |b + c * ‖X - pt i‖| ≤ 1e10 * ‖X - pt i‖ ^ 2
    grw [abs_add_le, abs_mul, abs_norm, hb, hc]; /-> ⊢ 1000 + 1e7 * ‖X - pt i‖ ≤ 1e10 * ‖X - pt i‖ ^ 2 -/ nlinarith [far g]
  have G : ‖GG o X‖ ≤ 1e-12 := S _ fun i g => gg g (by rw [abs_of_nonneg g.2.2.1]; exact g.2.2.2.1) (by linarith [am_le g 1])
  have G' : ‖GU o X‖ ≤ 1e-12 := S _ fun i g => gg g (by simp) (by have := g.a; grw [abs_mul, abs_mul, abs_of_pos g.a, am_le g 0, g.2.1]; /-> i : ℕ;  g : Good i;  this : 0 < al i  ⊢ |(-2)| * 1000 * 1000 ≤ 1e7 -/ norm_num)
  have iv {i} (g : Good i) : 1/‖X-pt i‖ ≤ 1/1e21 := one_div_le_one_div_of_le (by norm_num) (far g)
  have P : |PP o X| ≤ 1e-12 := S (M := ℝ) _ fun i g => by
    --> i : ℕ;  g : Good i  ⊢ ‖am i 2 * softCoulomb (1 / √(wid o + al i)) ‖X - pt i‖‖ ≤ 1e-15
    grw [Real.norm_eq_abs, abs_mul, am_le g 2]
    --> ⊢ 1000 * |softCoulomb (1 / √(wid o + al i)) ‖X - pt i‖| ≤ 1e-15
    rw [abs_of_nonneg (softCoulomb_nonneg (by positivity) _)]
    --> ⊢ 1000 * softCoulomb (1 / √(wid o + al i)) ‖X - pt i‖ ≤ 1e-15
    linarith [iv g, softCoulomb_le (1/√(wid o+al i)) (show 0 < ‖X-pt i‖ by linarith [far g])]
  have s0 : 0 ≤ SS o X := sum_nonneg fun i h => by have := (k.mem h).2.2.1; unfold ee; /-> i : ℕ;  h : i ∈ II o;  this : 0 ≤ bb i  ⊢ 0 ≤ bb i * Real.exp (-al i * ‖X - pt i‖ ^ 2) / ‖X - pt i‖ -/ positivity
  have V : V0 X ≤ ∑ m ∈ range 56, (1:ℝ) := sum_le_sum fun m h => by
    --> m : ℕ;  h : m ∈ range 56  ⊢ nu0 m / ‖X - nuc m‖ ≤ 1
    rw [mem_range] at h; rw [← pt_nuc ko h]
    --> h : m < 56  ⊢ nu0 m / ‖X - pt (o + m)‖ ≤ 1
    exact div_le_one_of_le₀ (by linarith [far (k.g (o+m) (by omega)), k.z m h]) (norm_nonneg _)
  simp at V
  --> V : V0 X ≤ 56
  have I := iv (k.g (o+200) (by omega))
  --> I : 1 / ‖X - pt (o + 200)‖ ≤ 1 / 1e21
  have u2 : uu o 0 X^2 ≤ 1e-12 := by grw [← sq_abs, U 0]; /-> ⊢ 1e-12 ^ 2 ≤ 1e-12 -/ norm_num
  have w : ww o X ≤ 2e-12 := by unfold ww; /-> ⊢ uu o 0 X ^ 2 + uu o 3 X ≤ 2e-12 -/ linarith [abs_le.1 (U 3)]
  have a1 : ww o X*(1/‖X-pt (o+200)‖+V0 X+kz o) ≤ ww o X*200 := mul_le_mul_of_nonneg_left (by linarith) (add_nonneg (sq_nonneg _) (sum_nonneg fun i h => mul_nonneg (k.mem h).m (Real.exp_pos _).le))
  have a2 : |√(ww o X)*PP o X| ≤ 1*1e-12 := by
    rw [abs_mul, abs_of_nonneg (Real.sqrt_nonneg _)]; gcongr; /-> ⊢ √(ww o X) ≤ 1 -/ exact Real.sqrt_le_iff.2 ⟨by simp, by linarith⟩
  have a3 : ‖GG o X‖^2 ≤ 1e-12 := by grw [G]; norm_num
  have a4 : ‖GU o X‖^2 ≤ 1e-12 := by grw [G']; norm_num
  have a5 : -1*uu o 0 X^2 ≤ (SS o X+DD o X-‖GG o X‖^2/2)*uu o 0 X^2 := by gcongr; /-> ⊢ -1 ≤ SS o X + DD o X - ‖GG o X‖ ^ 2 / 2 -/ linarith [abs_le.1 D]
  have a6 : 0 ≤ 1/‖X-pt (600-o)‖ := by positivity
  unfold Phi QQ; /-> ⊢ 0 ≤ (SS o X + DD o X - ‖GG o X‖ ^ 2 / 2) * uu o 0 X ^ 2 - ‖GU o X‖ ^ 2 / 2 + BB o X - ww o X * (1 / ‖X - pt (o + 200)‖ + V0 X + kz o) + 2 * (√(ww o X) * PP o X) - 1 / ‖X - pt (o + 200)‖ + 1 / ‖X - pt (600 - o)‖ + eps o -/ linarith [abs_le.1 a2, abs_le.1 B]
lemma ok_of (h : Nu.Facts) {s} (hs : s < 2) : Ok (400*s) :=
  have c := h.2.1 s hs
  ⟨by omega, h.1, ⟨c.1,c.2.1,c.2.2.1,c.2.2.2.1⟩, h.2.2.1⟩
lemma phi_ok (h : Nu.Facts) {s} (hs : s < 2) (X : Space) (hX : ∀ i, 0 < ‖X-pt i‖) : 0 ≤ Phi (400*s) X := by
  have k := ok_of h hs
  --> k : Ok (400 * s)
  obtain ⟨-,-,-,-,-,hk,he,x0,y0,z0,hh,sd,sn⟩ := h.2.1 s hs
  --> hk : kz (400 * s) ≤ 100;  he : 1e-5 ≤ eps (400 * s);  x0 : cx s = 0;  y0 : cy s = 0;  z0 : cz s = 0
  --> hh : 2000000000000000000000.0 ≤ ch s;  sd : side s = 400 * s;  sn : s < nodes
  rcases le_total 2e21 ‖X‖ with p | p
  --> p : 2e21 ≤ ‖X‖
  · exact tail_ok k hk he p
  --> p : ‖X‖ ≤ 2e21
  have key (n : ℕ) : ∀ i, i < nodes → nodes ≤ i+n → side i = 400*s → Cube X (cx i) (cy i) (cz i) (ch i) → 0 ≤ Phi (400*s) X := by
    induction n with
    --> ⊢ ∀ i < nodes, nodes ≤ i + 0 → side i = 400 * s → Cube X (cx i) (cy i) (cz i) (ch i) → 0 ≤ Phi (400 * s) X
    | zero => intros; /-> a✝³ : i✝ < nodes;  a✝² : nodes ≤ i✝ + 0;  a✝¹ : side i✝ = 400 * s;  a✝ : Cube X (cx i✝) (cy i✝) (cz i✝) (ch i✝) -/ omega
    | succ n ih =>
      --> ih : ∀ i < nodes, nodes ≤ i + n → side i = 400 * s → Cube X (cx i) (cy i) (cz i) (ch i) → 0 ≤ Phi (400 * s) X
      --> ⊢ ∀ i < nodes, nodes ≤ i + (n + 1) → side i = 400 * s → Cube X (cx i) (cy i) (cz i) (ch i) → 0 ≤ Phi (400 * s) X
      intro i i1 i2 si C
      --> i : ℕ;  i1 : i < nodes;  i2 : nodes ≤ i + (n + 1);  si : side i = 400 * s
      --> C : Cube X (cx i) (cy i) (cz i) (ch i)
      obtain ⟨t0,h0,⟨n0,H⟩|⟨c1,c2,H⟩⟩ := h.2.2.2.1 i i1
      --> t0 : 0 ≤ tau i;  h0 : 0 < ch i;  n0 : 0 < nsub i
      --> H : 0 < cell (side i) (near i) (nsub i) (tau i) (cx i) (cy i) (cz i) (ch i)
      · rw [si] at H; /-> H : 0 < cell (400 * s) (near i) (nsub i) (tau i) (cx i) (cy i) (cz i) (ch i) -/ exact cell_ok k H t0 h0 n0 C hX
      --> t0 : 0 ≤ tau i;  h0 : 0 < ch i;  c1 : i < child i;  c2 : child i + 8 ≤ nodes
      --> H : ∀ a < 2, ∀ b < 2, ∀ c < 2, side (child i + 4 * a + 2 * b + c) = side i ∧ ch (child i + 4 * a + 2 * b + c) = ch i / 2 ∧ cx (child i + 4 * a + 2 * b + c) = grid a 2 (cx i) (ch i) ∧ cy (child i + 4 * a + 2 * b + c) = grid b 2 (cy i) (ch i) ∧ cz (child i + 4 * a + 2 * b + c) = grid c 2 (cz i) (ch i)
      obtain ⟨a,ha,ca⟩ := grid_ex two_pos C.1
      --> a : ℕ;  ha : a < 2;  ca : |X.ofLp 0 - grid a 2 (cx i) (ch i)| ≤ ch i / ↑2
      obtain ⟨b,hb,cb⟩ := grid_ex two_pos C.2.1
      --> b : ℕ;  hb : b < 2;  cb : |X.ofLp 1 - grid b 2 (cy i) (ch i)| ≤ ch i / ↑2
      obtain ⟨c,hc,cd⟩ := grid_ex two_pos C.2.2
      --> c : ℕ;  hc : c < 2;  cd : |X.ofLp 2 - grid c 2 (cz i) (ch i)| ≤ ch i / ↑2
      obtain ⟨e1,e2,e3,e4,e5⟩ := H a ha b hb c hc
      --> e1 : side (child i + 4 * a + 2 * b + c) = side i;  e2 : ch (child i + 4 * a + 2 * b + c) = ch i / 2
      --> e3 : cx (child i + 4 * a + 2 * b + c) = grid a 2 (cx i) (ch i)
      --> e4 : cy (child i + 4 * a + 2 * b + c) = grid b 2 (cy i) (ch i)
      --> e5 : cz (child i + 4 * a + 2 * b + c) = grid c 2 (cz i) (ch i)
      refine ih _ (by omega) (by omega) (e1.trans si) ?_
      --> ⊢ Cube X (cx (child i + 4 * a + 2 * b + c)) (cy (child i + 4 * a + 2 * b + c)) (cz (child i + 4 * a + 2 * b + c)) (ch (child i + 4 * a + 2 * b + c))
      rw [e2,e3,e4,e5]; /-> ⊢ Cube X (grid a 2 (cx i) (ch i)) (grid b 2 (cy i) (ch i)) (grid c 2 (cz i) (ch i)) (ch i / 2) -/ exact ⟨ca,cb,cd⟩
  refine key nodes s sn (by omega) sd ?_
  --> ⊢ Cube X (cx s) (cy s) (cz s) (ch s)
  have b (j) : |X j-0| ≤ ch s := by
    have : |X j| ≤ ‖X‖ := PiLp.norm_apply_le X j
    rw [sub_zero]; /-> ⊢ |X.ofLp j| ≤ ch s -/ linarith
  rw [x0,y0,z0]; /-> ⊢ Cube X 0 0 0 (ch s) -/ exact ⟨b 0,b 1,b 2⟩
end QM
end
end

-- Module Io
section
noncomputable section
namespace QM
open Finset
variable {N up : ℕ} {nu : List (ℝ × Space)}
def dens (V f : Config N → ℝ) (x : Config N) : ℝ := ∑ j, gradSqOf j f x / 2 + V x * f x ^ 2
def UU (N up : ℕ) (nu : List (ℝ × Space)) (x : Config N) : ℝ := (molecule N up nu).potential x - (molecule N up nu).groundEnergy
@[fun_prop] lemma wUU : Weight (UU N up nu) := by unfold UU; /-> ⊢ Weight fun x => (molecule N up nu).potential x - (molecule N up nu).groundEnergy -/ fun_prop
lemma dens_int {V f : Config N → ℝ} (hV : Weight V) (hf : Test f) : Integrable (dens V f) := by unfold dens; /-> ⊢ Integrable (fun x => ∑ j, gradSqOf j f x / 2 + V x * f x ^ 2) volume -/ fun_prop
lemma dens_eq {f : Config N → ℝ} (hf : Test f) : ∫ x, dens (UU N up nu) f x = (molecule N up nu).energy f - (molecule N up nu).groundEnergy * ∫ x, f x ^ 2 := by
  rw [Particles.energy, ← integral_const_mul, ← integral_sub (by fun_prop) (by fun_prop)]
  --> ⊢ … = ∫ (a : Fin N → Space), kinetic (molecule N up nu).mass f a + (molecule N up nu).potential a * f a ^ 2 - (molecule N up nu).groundEnergy * f a ^ 2
  congr 1; ext x
  --> x : Config N
  --> ⊢ dens (UU N up nu) f x = kinetic (molecule N up nu).mass f x + (molecule N up nu).potential x * f x ^ 2 - (molecule N up nu).groundEnergy * f x ^ 2
  simp only [dens, UU, kinetic_eq, show ∀ i, (molecule N up nu).mass i = 1 from fun _ => rfl, mul_one]; /-> ⊢ ∑ j, gradSqOf j f x / 2 + ((molecule N up nu).potential x - (molecule N up nu).groundEnergy) * f x ^ 2 = ∑ x_1, gradSqOf x_1 f x / 2 + … - … -/ ring
lemma dens_pos {f : Config N → ℝ} (hf : Test f) (hp : Pauli up f) : 0 ≤ ∫ x, dens (UU N up nu) f x := by
  rw [dens_eq hf, sub_nonneg]
  --> ⊢ (molecule N up nu).groundEnergy * ∫ (x : Config N), f x ^ 2 ≤ (molecule N up nu).energy f
  exact (regular_molecule N up nu).le_groundEnergy_iff.1 le_rfl f hf hp
def PauliBut (up : ℕ) (i : Fin N) (f : Config N → ℝ) : Prop := ∀ a b : Fin N, a ≠ i → b ≠ i → a ≠ b → (a.val < up ↔ b.val < up) → ∀ x, f (x ∘ Equiv.swap a b) = - f x
lemma sq_disj {ι} (s : Finset ι) (a : ι → ℝ) (h : ∀ j k, j ≠ k → a j = 0 ∨ a k = 0) : (∑ j ∈ s, a j)^2 = ∑ j ∈ s, a j ^2 := by
  rw [sq, sum_mul_sum]
  refine sum_congr rfl fun j hj => ?_
  rw [sum_eq_single_of_mem j hj fun k _ hk => mul_eq_zero.2 (h j k hk.symm), sq]
lemma test_aff {f : Config N → ℝ} (hf : Test f) (L : Config N ≃L[ℝ] Config N) (c) : Test fun x => f (L x + c) :=
  ⟨hf.smooth.comp (by fun_prop), hf.compact.comp_homeomorph (L.toHomeomorph.trans (Homeomorph.addRight c))⟩
lemma far_pos {f : Config N → ℝ} {i : Fin N} (hf : Test f) (hp : PauliBut up i f)
    (hs : ∀ x, f x ≠ 0 → ∀ j, j ≠ i → ‖x j‖ + 1 ≤ ‖x i‖) : 0 ≤ ∫ x, dens (UU N up nu) f x := by
  let s : Finset (Fin N) := {j | j.val < up ↔ i.val < up}
  have ms : ∀ j, j ∈ s ↔ (j.val < up ↔ i.val < up) := by simp [s]
  let e (j : Fin N) : ℝ := if j = i then 1 else -1
  have e2 (j) : e j ^ 2 = 1 := by simp [e]
  let g (j : Fin N) (x : Config N) := e j * f (x ∘ Equiv.swap i j)
  have tg (j) : Test (g j) := by
    have := test_aff hf (LinearEquiv.funCongrLeft ℝ Space (Equiv.swap i j)).toContinuousLinearEquiv 0
    --> this : Test fun x => f ((LinearEquiv.funCongrLeft ℝ Space (Equiv.swap i j)).toContinuousLinearEquiv x + 0)
    simp only [add_zero] at this
    --> this : Test fun x => f ((LinearEquiv.funCongrLeft ℝ Space (Equiv.swap i j)).toContinuousLinearEquiv x)
    exact this.const_mul _
  have z (j k) (h : j ≠ k) (x : Config N) (hx : ‖x j‖ < ‖x k‖ + 1) : g j =ᶠ[nhds x] fun _ => 0 := by
    filter_upwards [(isOpen_lt (f := fun x : Config N => ‖x j‖) (g := fun x => ‖x k‖ + 1) (by fun_prop) (by fun_prop)).mem_nhds hx] with y hy
    --> y : Config N;  hy : ‖y j‖ < ‖y k‖ + 1  ⊢ g j y = 0
    refine mul_eq_zero_of_right _ (by_contra fun hn => ?_)
    --> hn : ¬f (y ∘ ⇑(Equiv.swap i j)) = 0  ⊢ False
    have := hs _ hn (Equiv.swap i j k) (by grind)
    --> this : ‖(y ∘ ⇑(Equiv.swap i j)) ((Equiv.swap i j) k)‖ + 1 ≤ ‖(y ∘ ⇑(Equiv.swap i j)) i‖
    simp at this hy; /-> this : ‖y k‖ + 1 ≤ ‖y j‖ -/ linarith
  --> z : ∀ (j k : Fin N), j ≠ k → ∀ (x : Config N), ‖x j‖ < ‖x k‖ + 1 → g j =ᶠ[nhds x] fun x => 0
  have zz (j k) (h : j ≠ k) (x : Config N) : (g j =ᶠ[nhds x] fun _ => 0) ∨ g k =ᶠ[nhds x] fun _ => 0 :=
    (le_total ‖x j‖ ‖x k‖).imp (fun _ => z j k h x (by linarith)) fun _ => z k j h.symm x (by linarith)
  --> zz : ∀ (j k : Fin N), j ≠ k → ∀ (x : Config N), (g j =ᶠ[nhds x] fun x => 0) ∨ g k =ᶠ[nhds x] fun x => 0
  have P : Pauli up fun x => ∑ j ∈ s, g j x := by
    intro a b hab h x
    --> a b : Fin N;  hab : a ≠ b;  h : ↑a < up ↔ ↑b < up;  x : Fin N → Space
    --> ⊢ (fun x => ∑ j ∈ s, g j x) (x ∘ ⇑(Equiv.swap a b)) = -(fun x => ∑ j ∈ s, g j x) x
    rw [← sum_neg_distrib]
    --> ⊢ (fun x => ∑ j ∈ s, g j x) (x ∘ ⇑(Equiv.swap a b)) = ∑ x_1 ∈ s, -g x_1 x
    refine sum_equiv (Equiv.swap a b) (by intro j; rw [ms, ms]; clear * - h; grind) fun j hj => ?_
    --> j : Fin N;  hj : j ∈ s  ⊢ g j (x ∘ ⇑(Equiv.swap a b)) = -g ((Equiv.swap a b) j) x
    rw [ms] at hj
    --> hj : ↑j < up ↔ ↑i < up
    have key (a b : Fin N) (y y' : Config N) (h : a ≠ i ∧ b ≠ i ∧ a ≠ b ∧ (a.val < up ↔ b.val < up)) (hy : ∀ l, y l = y' (Equiv.swap a b l)) : f y = - f y' := by
      rw [← hp a b h.1 h.2.1 h.2.2.1 h.2.2.2]; /-> ⊢ f y = f (y' ∘ ⇑(Equiv.swap a b)) -/ exact congrArg f (funext hy)
    simp only [g, e]
    --> ⊢ (if j = i then 1 else -1) * f ((x ∘ ⇑(Equiv.swap a b)) ∘ ⇑(Equiv.swap i j)) = -((if (Equiv.swap a b) j = i then 1 else -1) * f (x ∘ ⇑(Equiv.swap i ((Equiv.swap a b) j))))
    clear * - key hj h hab
    by_cases h1 : j = i <;> by_cases h2 : Equiv.swap a b j = i
    --> h1 : j = i;  h2 : (Equiv.swap a b) j = i
    · rw [if_pos h1, if_pos h2, key a b ((x ∘ Equiv.swap a b) ∘ Equiv.swap i j) (x ∘ Equiv.swap i (Equiv.swap a b j)) (by clear key; grind) (fun l => congrArg x (by clear key; grind))]; /-> ⊢ 1 * -f (x ∘ ⇑(Equiv.swap i ((Equiv.swap a b) j))) = -(1 * f (x ∘ ⇑(Equiv.swap i ((Equiv.swap a b) j)))) -/ ring
    --> h1 : j = i;  h2 : ¬(Equiv.swap a b) j = i
    · rw [if_pos h1, if_neg h2]; simp only [one_mul, neg_mul, neg_neg]
      --> ⊢ f ((x ∘ ⇑(Equiv.swap a b)) ∘ ⇑(Equiv.swap i j)) = f (x ∘ ⇑(Equiv.swap i ((Equiv.swap a b) j)))
      exact congrArg f (funext fun l => congrArg x (by clear key; /-> l : Fin N  ⊢ (Equiv.swap a b) ((Equiv.swap i j) l) = (Equiv.swap i ((Equiv.swap a b) j)) l -/ grind))
    --> h1 : ¬j = i;  h2 : (Equiv.swap a b) j = i
    · rw [if_neg h1, if_pos h2]; simp only [one_mul, neg_mul, neg_inj]
      --> ⊢ f ((x ∘ ⇑(Equiv.swap a b)) ∘ ⇑(Equiv.swap i j)) = f (x ∘ ⇑(Equiv.swap i ((Equiv.swap a b) j)))
      exact congrArg f (funext fun l => congrArg x (by clear key; grind))
    --> h1 : ¬j = i;  h2 : ¬(Equiv.swap a b) j = i
    · rw [if_neg h1, if_neg h2, key (if a = i then j else a) (if b = i then j else b) ((x ∘ Equiv.swap a b) ∘ Equiv.swap i j) (x ∘ Equiv.swap i (Equiv.swap a b j)) (by clear key; grind) (fun l => congrArg x (by clear key hj h; split_ifs <;> grind (splits := 40)))]; /-> ⊢ -1 * -f (x ∘ ⇑(Equiv.swap i ((Equiv.swap a b) j))) = -(-1 * f (x ∘ ⇑(Equiv.swap i ((Equiv.swap a b) j)))) -/ ring
  have H := dens_pos (nu := nu) (Test.sum s fun j _ => tg j) P
  --> H : 0 ≤ ∫ (x : Config N), dens (UU N up nu) (fun x => ∑ i ∈ s, g i x) x
  have d1 (x) : dens (UU N up nu) (fun x => ∑ j ∈ s, g j x) x = ∑ j ∈ s, dens (UU N up nu) (g j) x := by
    have this (v) : pd v (fun x => ∑ j ∈ s, g j x) x ^ 2 = ∑ j ∈ s, pd v (g j) x ^ 2 := by
      rw [pd_sum s fun j _ => (tg j).differentiableAt]
      --> ⊢ (∑ i ∈ s, pd v (g i) x) ^ 2 = ∑ j ∈ s, pd v (g j) x ^ 2
      exact sq_disj _ _ fun j k h => (zz j k h x).imp (fun h => by simp [pd, h.fderiv_eq]) fun h => by simp [pd, h.fderiv_eq]
    simp only [dens, gradSqOf, this, sum_add_distrib]
    --> ⊢ ∑ x_1, (∑ x_2, ∑ j ∈ s, pd (unitOf x_1 x_2) (g j) x ^ 2) / 2 + UU N up nu x * (∑ j ∈ s, g j x) ^ 2 = ∑ x_1 ∈ s, ∑ j, (∑ k, pd (unitOf j k) (g x_1) x ^ 2) / 2 + ∑ x_1 ∈ s, UU N up nu x * g x_1 x ^ 2
    rw [sq_disj s (g · x) fun j k h => (zz j k h x).imp (·.eq_of_nhds) (·.eq_of_nhds), mul_sum, sum_comm (s := s)]
    --> ⊢ … + ∑ i ∈ s, UU N up nu x * g i x ^ 2 = ∑ y, ∑ x_1 ∈ s, (∑ k, pd (unitOf y k) (g x_1) x ^ 2) / 2 + …
    congr 2; ext l; /-> l : Fin N  ⊢ (∑ x_1, ∑ j ∈ s, pd (unitOf l x_1) (g j) x ^ 2) / 2 = ∑ x_1 ∈ s, (∑ k, pd (unitOf l k) (g x_1) x ^ 2) / 2 -/ rw [sum_comm, sum_div]
  have d2 (j x) : dens (UU N up nu) (g j) x = dens (UU N up nu) f (x ∘ Equiv.swap i j) := by
    simp only [dens, gradSqOf, g, pd_const_mul, mul_pow, e2, one_mul, UU, molecule_potential_comp]
    --> ⊢ ∑ x_1, (∑ x_2, pd (unitOf x_1 x_2) (fun y => f (y ∘ ⇑(Equiv.swap i j))) x ^ 2) / 2 + ((molecule N up nu).potential x - (molecule N up nu).groundEnergy) * f (x ∘ ⇑(Equiv.swap i j)) ^ 2 = ∑ j_1, (∑ k, pd (unitOf j_1 k) f (x ∘ ⇑(Equiv.swap i j)) ^ 2) / 2 + ((molecule N up nu).potential x - (molecule N up nu).groundEnergy) * f (x ∘ ⇑(Equiv.swap i j)) ^ 2
    rw [← Equiv.sum_comp (Equiv.swap i j)]
    --> ⊢ ∑ i_1, (∑ x_1, pd (unitOf ((Equiv.swap i j) i_1) x_1) … x ^ 2) / 2 + … = …
    simp only [pd_relabel]
  simp only [d1] at H
  --> H : 0 ≤ ∫ (x : Config N), ∑ j ∈ s, dens (UU N up nu) (g j) x
  rw [integral_finsetSum _ fun j _ => dens_int wUU (tg j)] at H
  --> H : 0 ≤ ∑ i ∈ s, ∫ (a : Config N), dens (UU N up nu) (g i) a
  simp only [d2, integral_relabel, sum_const, nsmul_eq_mul] at H
  --> H : 0 ≤ ↑(#s) * ∫ (x : Config N), dens (UU N up nu) f x
  exact nonneg_of_mul_nonneg_right H (by exact_mod_cast card_pos.2 ⟨i, by simp [s]⟩)

def VN (nu : List (ℝ × Space)) (y : Space) : ℝ := (nu.map fun n => n.1 / ‖y - n.2‖).sum
@[fun_prop] lemma wVN (i : Fin N) : Weight fun x : Config N => VN nu (x i) := by
  unfold VN
  induction nu with
  | nil => simp; fun_prop
  | cons a l ih => simp only [List.map_cons, List.sum_cons]; exact Weight.add (by fun_prop) ih
def Ui (nu : List (ℝ × Space)) (i : Fin N) (x : Config N) : ℝ := ∑ j, 1 / ‖x i - x j‖ - VN nu (x i)
@[fun_prop] lemma wUi (i : Fin N) : Weight (Ui nu i) := Weight.sub (by fun_prop) (wVN i)
lemma half_sum (a : Fin N → Fin N → ℝ) (h : ∀ i j, a i j = a j i) (h0 : ∀ i, a i i = 0) : ∑ i, ∑ j, a i j = 2 * ∑ i, ∑ j ∈ Iio i, a i j := by
  have this (i j) : a i j = (if j < i then a i j else 0) + if i < j then a j i else 0 := by grind
  rw [sum_congr rfl fun i _ => sum_congr rfl fun j _ => this i j]
  simp only [sum_add_distrib]
  rw [sum_comm (f := fun i j => if i < j then a j i else 0)]
  simp only [← sum_filter, filter_gt_eq_Iio]; ring
lemma U_rest (i : Fin N) (x y : Config N) (h : ∀ j, j ≠ i → x j = y j) : UU N up nu x - Ui nu i x = UU N up nu y - Ui nu i y := by
  have this (x : Config N) : coulomb nu x - Ui nu i x = ∑ j ∈ univ.erase i, ((∑ k ∈ univ.erase i, 1 / ‖x j - x k‖) / 2 - VN nu (x j)) := by
    have := half_sum (fun i j => 1 / ‖x i - x j‖) (fun i j => by rw [norm_sub_rev]) (by simp)
    --> this : ∑ i, ∑ j, 1 / ‖x i - x j‖ = 2 * ∑ i, ∑ j < i, 1 / ‖x i - x j‖
    simp only [sum_erase_eq_sub (mem_univ i), sum_sub_distrib, ← sum_div, coulomb, Ui, VN, this, norm_sub_rev _ (x i), sub_self, norm_zero]; /-> ⊢ ∑ x_1, ∑ j < x_1, 1 / ‖x x_1 - x j‖ - ∑ x_1, (List.map (fun n => n.1 / ‖x x_1 - n.2‖) nu).sum - (∑ j, 1 / ‖x i - x j‖ - (List.map (fun n => n.1 / ‖x i - n.2‖) nu).sum) = (2 * ∑ x_1, ∑ j < x_1, 1 / ‖x x_1 - x j‖ - ∑ x_1, 1 / ‖x i - x x_1‖) / 2 - ∑ x_1, (List.map (fun n => n.1 / ‖x x_1 - n.2‖) nu).sum - ((∑ j, 1 / ‖x i - x j‖ - 1 / 0) / 2 - (List.map (fun n => n.1 / ‖x i - n.2‖) nu).sum) -/ ring
  have e : coulomb nu x - Ui nu i x = coulomb nu y - Ui nu i y := by
    rw [this, this]; refine sum_congr rfl fun j hj => ?_
    --> j : Fin N;  hj : j ∈ univ.erase i
    --> ⊢ (∑ k ∈ univ.erase i, 1 / ‖x j - x k‖) / 2 - VN nu (x j) = (∑ k ∈ univ.erase i, 1 / ‖y j - y k‖) / 2 - VN nu (y j)
    rw [h j (ne_of_mem_erase hj), sum_congr rfl fun k hk => by rw [h k (ne_of_mem_erase hk)]]
  simp only [UU, molecule]; /-> ⊢ coulomb nu x + nuclearRepulsion nu - { mass := fun x => 1, potential := fun x => coulomb nu x + nuclearRepulsion nu, Allowed := Pauli up }.groundEnergy - Ui nu i x = coulomb nu y + nuclearRepulsion nu - { mass := fun x => 1, potential := fun x => coulomb nu x + nuclearRepulsion nu, Allowed := Pauli up }.groundEnergy - Ui nu i y -/ linarith

lemma ionise (hn : ∀ y, 0 ≤ VN nu y) {f : Config N → ℝ} {i : Fin N} (hf : Test f) (hp : PauliBut up i f) :
    ∫ x, (gradSqOf i f x / 2 + Ui nu i x * f x ^ 2) ≤ ∫ x, dens (UU N up nu) f x := by
  obtain ⟨R, R0, hR⟩ := hf.compact.isCompact.isBounded.exists_pos_norm_le
  --> R : ℝ;  R0 : R > 0;  hR : ∀ x ∈ tsupport f, ‖x‖ ≤ R
  obtain ⟨c, hc⟩ := exists_norm_eq Space (show 0 ≤ 2 * R + 1 by linarith)
  --> c : Space;  hc : ‖c‖ = 2 * R + 1
  have di := dens_int (wUU (up := up) (nu := nu)) hf
  --> di : Integrable (dens (UU N up nu) f) volume
  have wi := wUi (nu := nu) i
  --> wi : Weight (Ui nu i)
  have key (t : ℝ) (t0 : 0 < t) (t1 : t ≤ 1) : 0 ≤ ∫ x, (dens (UU N up nu) f x - (gradSqOf i f x / 2 + Ui nu i x * f x ^ 2) + t * (gradSqOf i f x / 2 + N * f x ^ 2)) := by
    set G := fun x => (dens (UU N up nu) f x - (gradSqOf i f x / 2 + Ui nu i x * f x ^ 2) + t * (gradSqOf i f x / 2 + N * f x ^ 2)) with hG
    --> ⊢ 0 ≤ integral volume G
    have iG : Integrable G := (di.sub (by fun_prop)).add (by fun_prop)
    let L : Config N ≃L[ℝ] Config N := (LinearEquiv.piCongrRight fun j => LinearEquiv.smulOfNeZero ℝ Space (if j = i then t else 1) (by split_ifs <;> positivity)).toContinuousLinearEquiv
    have hL (x j) : L x j = (if j = i then t else 1) • x j := rfl
    clear_value L
    haveI : (volume : Measure (Config N)).IsAddHaarMeasure := inferInstance
    haveI : (Measure.map L volume).IsAddHaarMeasure := L.isAddHaarMeasure_map volume
    let C : Config N := Pi.single i c
    have ho (x : Config N) (j) (h : j ≠ i) : (L x + C) j = x j := by simp [hL, C, h]
    have sp (x : Config N) (h : f (L x + C) ≠ 0) (j) (hj : j ≠ i) : 1 ≤ t * (‖x i‖ - ‖x j‖) := by
      have b (j) := (norm_le_pi_norm (L x + C) j).trans (hR _ (subset_tsupport _ h))
      --> b : ∀ (j : Fin N), ‖(L x + C) j‖ ≤ R
      have b1 := b j; have b2 := b i
      --> b1 : ‖(L x + C) j‖ ≤ R;  b2 : ‖(L x + C) i‖ ≤ R
      rw [ho x j hj] at b1
      --> b1 : ‖x j‖ ≤ R
      simp [hL, C] at b2
      --> b2 : ‖t • x i + c‖ ≤ R
      have := norm_sub_le (t • x i + c) (t • x i)
      --> this : ‖t • x i + c - t • x i‖ ≤ ‖t • x i + c‖ + ‖t • x i‖
      simp [norm_smul, abs_of_pos t0] at this
      --> this : ‖c‖ ≤ ‖t • x i + c‖ + t * ‖x i‖
      nlinarith [norm_nonneg (x j)]
    have H := far_pos (up := up) (nu := nu) (i := i) (test_aff hf L C) (by
      --> ⊢ PauliBut up i fun x => f (L x + C)
      intro a b ha hb hab h x
      --> a b : Fin N;  ha : a ≠ i;  hb : b ≠ i;  hab : a ≠ b;  h : ↑a < up ↔ ↑b < up;  x : Fin N → Space
      --> ⊢ (fun x => f (L x + C)) (x ∘ ⇑(Equiv.swap a b)) = -(fun x => f (L x + C)) x
      beta_reduce
      --> ⊢ f (L (x ∘ ⇑(Equiv.swap a b)) + C) = -f (L x + C)
      rw [← hp a b ha hb hab h]; congr 1; funext l
      --> l : Fin N  ⊢ (L (x ∘ ⇑(Equiv.swap a b)) + C) l = ((L x + C) ∘ ⇑(Equiv.swap a b)) l
      have : Equiv.swap a b l = i ↔ l = i := by clear * - ha hb; grind
      simp [hL, C, Pi.single_apply, this]) (fun x h j hj => by have := sp x h j hj; by_contra! h; /-> x : Config N;  h✝ : f (L x + C) ≠ 0;  j : Fin N;  hj : j ≠ i;  this : 1 ≤ t * (‖x i‖ - ‖x j‖);  h : ‖x i‖ < ‖x j‖ + 1  ⊢ False -/ nlinarith)
    --> H : 0 ≤ ∫ (x : Config N), dens (UU N up nu) (fun x => f (L x + C)) x
    have H2 : 0 ≤ ∫ x, G (L x + C) := by
      refine H.trans (integral_mono (dens_int wUU (test_aff hf L C)) ?_ fun x => ?_)
      --> ⊢ Integrable (fun x => G (L x + C)) volume
      · have : Integrable (fun x => G (x + C)) (Measure.map L volume) := by
          rw [Measure.isAddLeftInvariant_eq_smul (Measure.map L volume) volume]
          --> ⊢ Integrable (fun x => G (x + C)) ((Measure.map (⇑L) volume).addHaarScalarFactor volume • volume)
          exact (iG.comp_add_right C).smul_measure_nnreal
        exact this.comp_measurable L.continuous.measurable
      --> x : Config N  ⊢ dens (UU N up nu) (fun x => f (L x + C)) x ≤ G (L x + C)
      have g (j) : gradSqOf j (fun x => f (L x + C)) x / 2 = gradSqOf j f (L x + C) / 2 + if j = i then (t^2-1) * gradSqOf j f (L x + C) / 2 else 0 := by
        have this (k) : L (unitOf j k) = (if j = i then t else 1) • unitOf j k := by
          funext l; rw [hL, Pi.smul_apply]; by_cases h : l = j
          --> l : Fin N;  h : l = j
          --> ⊢ (if l = i then t else 1) • unitOf j k l = (if j = i then t else 1) • unitOf j k l
          · rw [h]
          --> l : Fin N;  h : ¬l = j
          --> ⊢ (if l = i then t else 1) • unitOf j k l = (if j = i then t else 1) • unitOf j k l
          · simp [unitOf, h]
        simp only [gradSqOf, pd_affine, this]
        --> ⊢ (∑ x_1, pd ((if j = i then t else 1) • unitOf j x_1) f (L x + C) ^ 2) / 2 = (∑ k, pd (unitOf j k) f (L x + C) ^ 2) / 2 + if j = i then ((t ^ 2 - 1) * ∑ k, pd (unitOf j k) f (L x + C) ^ 2) / 2 else 0
        simp only [pd, map_smul, smul_eq_mul, mul_pow, ← mul_sum]; /-> ⊢ ((if j = i then t else 1) ^ 2 * ∑ i, (fderiv ℝ f (L x + C)) (unitOf j i) ^ 2) / 2 = (∑ k, (fderiv ℝ f (L x + C)) (unitOf j k) ^ 2) / 2 + if j = i then ((t ^ 2 - 1) * ∑ k, (fderiv ℝ f (L x + C)) (unitOf j k) ^ 2) / 2 else 0 -/ split_ifs <;> ring
      have u := U_rest (up := up) (nu := nu) i _ _ (ho x)
      --> u : UU N up nu (L x + C) - Ui nu i (L x + C) = UU N up nu x - Ui nu i x
      have g0 : 0 ≤ gradSqOf i f (L x + C) := by unfold gradSqOf; /-> ⊢ 0 ≤ ∑ k, pd (unitOf i k) f (L x + C) ^ 2 -/ positivity
      have b : Ui nu i x * f (L x + C)^2 ≤ N * t * f (L x + C)^2 := by
        by_cases h : f (L x + C) = 0
        --> h : f (L x + C) = 0
        · simp [h]
        --> h : ¬f (L x + C) = 0
        gcongr
        --> ⊢ Ui nu i x ≤ ↑N * t
        have : ∑ j, 1 / ‖x i - x j‖ ≤ ∑ j : Fin N, t := sum_le_sum fun j _ => by
          --> j : Fin N;  x✝ : j ∈ univ  ⊢ 1 / ‖x i - x j‖ ≤ t
          by_cases hj : j = i
          --> hj : j = i
          · simp [hj, t0.le]
          --> hj : ¬j = i
          refine div_le_of_le_mul₀ (norm_nonneg _) t0.le ((sp x h j hj).trans ?_)
          --> ⊢ t * (‖x i‖ - ‖x j‖) ≤ t * ‖x i - x j‖
          gcongr; /-> ⊢ ‖x i‖ - ‖x j‖ ≤ ‖x i - x j‖ -/ exact norm_sub_norm_le _ _
        simp only [sum_const, card_fin, nsmul_eq_mul] at this
        --> this : ∑ j, 1 / ‖x i - x j‖ ≤ ↑N * t
        unfold Ui; /-> ⊢ ∑ j, 1 / ‖x i - x j‖ - VN nu (x i) ≤ ↑N * t -/ linarith [hn (x i)]
      simp only [hG, dens, g, sum_add_distrib, sum_ite_eq', mem_univ, if_true]
      --> ⊢ ∑ x_1, gradSqOf x_1 f (L x + C) / 2 + (t ^ 2 - 1) * gradSqOf i f (L x + C) / 2 + UU N up nu x * f (L x + C) ^ 2 ≤ ∑ j, gradSqOf j f (L x + C) / 2 + UU N up nu (L x + C) * f (L x + C) ^ 2 - (gradSqOf i f (L x + C) / 2 + Ui nu i (L x + C) * f (L x + C) ^ 2) + t * (gradSqOf i f (L x + C) / 2 + ↑N * f (L x + C) ^ 2)
      linear_combination b - f (L x + C)^2 * u + (1/2) * mul_nonneg (mul_nonneg t0.le (sub_nonneg.2 t1)) g0
    have e := L.toHomeomorph.measurableEmbedding.integral_map (μ := volume) fun x => G (x + C)
    --> e : ∫ (y : Config N), G (y + C) ∂Measure.map (⇑L.toHomeomorph) volume = ∫ (x : Config N), G (L.toHomeomorph x + C)
    change ∫ x, G (x + C) ∂(Measure.map L volume) = ∫ x, G (L x + C) at e
    rw [← e, Measure.isAddLeftInvariant_eq_smul (Measure.map L volume) volume, integral_smul_nnreal_measure, integral_add_right_eq_self] at H2
    --> H2 : 0 ≤ (Measure.map (⇑L) volume).addHaarScalarFactor volume • ∫ (x : Config N), G x ∂volume
    exact nonneg_of_mul_nonneg_right H2 (NNReal.coe_pos.2 (Measure.addHaarScalarFactor_pos_of_isAddHaarMeasure _ _))
  have lim (a b : ℝ) (h : ∀ t : ℝ, 0 < t → t ≤ 1 → 0 ≤ a + t * b) : 0 ≤ a := by
    have : Filter.Tendsto (fun t : ℝ => a + t * b) (nhdsWithin 0 (Set.Ioi 0)) (nhds a) :=
      (Continuous.tendsto' (by fun_prop) 0 a (by simp)).mono_left nhdsWithin_le_nhds
    exact ge_of_tendsto this (by filter_upwards [Ioc_mem_nhdsGT one_pos] with t ht using h t ht.1 ht.2)
  refine sub_nonneg.1 (lim _ (∫ x, (gradSqOf i f x / 2 + N * f x ^ 2)) fun t a b => ?_)
  --> t : ℝ;  a : 0 < t;  b : t ≤ 1
  --> ⊢ 0 ≤ ((∫ (x : Config N), dens (UU N up nu) f x) - …) + t * ∫ (x : Config N), gradSqOf i f x / 2 + ↑N * f x ^ 2
  have := key t a b
  --> this : 0 ≤ ∫ (x : Config N), dens (UU N up nu) f x - (gradSqOf i f x / 2 + Ui nu i x * f x ^ 2) + t * (gradSqOf i f x / 2 + ↑N * f x ^ 2)
  rwa [integral_add (by exact di.sub (by fun_prop)) (by fun_prop), integral_sub di (by fun_prop), integral_const_mul] at this

def bd (V f g : Config N → ℝ) (x : Config N) : ℝ := ∑ j, (∑ k, pd (unitOf j k) f x * pd (unitOf j k) g x) / 2 + V x * (f x * g x)
lemma bd_int {V f g : Config N → ℝ} (hV : Weight V) (hf : Test f) (hg : Test g) : Integrable (bd V f g) := by unfold bd; /-> ⊢ Integrable (fun x => ∑ j, (∑ k, pd (unitOf j k) f x * pd (unitOf j k) g x) / 2 + V x * (f x * g x)) volume -/ fun_prop
lemma bd_mul {V F f : Config N → ℝ} (hF : Differentiable ℝ F) (hf : Test f) (x) : bd V (fun x => F x * f x) f x = F x * dens V f x + f x * bd 0 F f x := by
  simp only [bd, dens, gradSqOf, pd_mul (hF x) hf.differentiableAt, Fin.sum_univ_three, mul_add, mul_sum, Pi.zero_apply, zero_mul, add_zero]
  rw [add_right_comm, ← sum_add_distrib]; congr 1
  · congr 1; ext; /-> x✝ : Fin N  ⊢ (long) -/ ring
  --> ⊢ V x * (F x * f x * f x) = F x * (V x * f x ^ 2)
  · ring
lemma dens_mul {V F f : Config N → ℝ} (hF : Differentiable ℝ F) (hf : Test f) (x) : dens V (fun x => F x * f x) x = F x ^ 2 * dens V f x + 2 * F x * f x * bd 0 F f x + f x ^ 2 * dens 0 F x := by
  simp only [bd, dens, gradSqOf, pd_mul (hF x) hf.differentiableAt, Fin.sum_univ_three, mul_add, mul_sum, Pi.zero_apply, zero_mul, add_zero]
  rw [add_assoc, ← sum_add_distrib, add_right_comm, ← sum_add_distrib]; congr 1
  · congr 1; ext; ring
  --> ⊢ V x * (F x * f x) ^ 2 = F x ^ 2 * (V x * f x ^ 2)
  · ring
/-- Near-minimisers are nearly stationary. -/
lemma station {F : Config N → ℝ} (hF : ContDiff ℝ (⊤ : ℕ∞) F) (sy : ∀ (σ : Equiv.Perm (Fin N)) x, F (x ∘ σ) = F x)
    {A B : ℝ} (h0 : ∀ x, 0 ≤ F x) (hA : ∀ x, F x ≤ A) (hB : ∀ x, dens 0 F x ≤ B) {ε : ℝ} (he : 0 < ε) :
    ∃ δ > 0, ∀ f, Test f → Pauli up f → ∫ x, f x ^ 2 = 1 → ∫ x, dens (UU N up nu) f x ≤ δ → ∫ x, bd (UU N up nu) (fun x => F x * f x) f x ≤ ε := by
  have d0 (x) : 0 ≤ dens 0 F x := by simp only [dens, gradSqOf, Pi.zero_apply]; /-> ⊢ 0 ≤ ∑ j, (∑ k, pd (unitOf j k) F x ^ 2) / 2 + 0 * F x ^ 2 -/ positivity
  obtain ⟨t, t0, ht⟩ := exists_pos_mul_lt (lt_min he one_half_pos) (max A B)
  --> t : ℝ;  t0 : 0 < t;  ht : max A B * t < min ε (1 / 2)
  have tA : t * A ≤ 1/2 := by nlinarith [le_max_left A B, min_le_right ε (1/2)]
  have tB : t * B ≤ ε := by nlinarith [le_max_right A B, min_le_left ε (1/2)]
  refine ⟨t * ε / 2, by positivity, fun f hf hp h1 hd => ?_⟩
  --> f : (Fin N → Space) → ℝ;  hf : Test f;  hp : Pauli up f;  h1 : ∫ (x : Fin N → Space), f x ^ 2 = 1
  --> hd : ∫ (x : Config N), dens (UU N up nu) f x ≤ t * ε / 2
  have p (x) : 1/2 ≤ 1 - t * F x := by nlinarith [hA x]
  have p' (x) : 0 < 1 - t * F x := by linarith [p x]
  have d0' : 0 ≤ B := (d0 0).trans (hB 0)
  let g (x) := √(1 - t * F x)
  have sg : ContDiff ℝ (⊤ : ℕ∞) g := ContDiff.sqrt (by fun_prop) fun x => (p' x).ne'
  have dF := hF.differentiable (by simp)
  --> dF : Differentiable ℝ F
  have H := dens_pos (up := up) (nu := nu) (hf.smooth_mul sg) (fun a b h h' x => by simp only [g, sy, hp a b h h']; /-> a b : Fin N;  h : a ≠ b;  h' : ↑a < up ↔ ↑b < up;  x : Fin N → Space  ⊢ √(1 - t * F x) * -f x = -(√(1 - t * F x) * f x) -/ ring)
  --> H : 0 ≤ ∫ (x : Config N), dens (UU N up nu) (fun x => g x * f x) x
  have i1 := dens_int (wUU (up := up) (nu := nu)) hf
  --> i1 : Integrable (dens (UU N up nu) f) volume
  have i2 := (bd_int (wUU (up := up) (nu := nu)) (hf.smooth_mul hF) hf).const_mul t
  --> i2 : Integrable (fun x => t * bd (UU N up nu) (fun x => F x * f x) f x) volume
  have : 0 ≤ ∫ x, (dens (UU N up nu) f x - t * bd (UU N up nu) (fun x => F x * f x) f x + t * ε / 2 * f x ^ 2) := by
    refine H.trans (integral_mono (dens_int wUU (hf.smooth_mul sg)) ((i1.sub i2).add (by fun_prop)) fun x => ?_)
    --> x : Config N  ⊢ dens (UU N up nu) (fun x => g x * f x) x ≤ …
    have g2 : g x ^ 2 = 1 - t * F x := Real.sq_sqrt (p' x).le
    have g0 : 0 < g x := Real.sqrt_pos.2 (p' x)
    have d (v) : pd v g x = (-(t * 1) / (2 * g x)) * pd v F x :=
      pd_comp (p := fun s => √(1 - t * s)) ((((hasDerivAt_id' (F x)).const_mul t).const_sub 1).sqrt (p' x).ne') (dF x)
    have e1 : 2 * g x * bd 0 g f x = -t * bd 0 F f x := by
      simp only [bd, d, mul_assoc, ← mul_sum, ← sum_div, Pi.zero_apply]; field_simp; /-> ⊢ -(t * ∑ x_1, ∑ x_2, pd (unitOf x_1 x_2) F x * pd (unitOf x_1 x_2) f x) + 2 ^ 2 * g x ^ 2 * 0 * f x = -(t * (∑ x_1, ∑ x_2, pd (unitOf x_1 x_2) F x * pd (unitOf x_1 x_2) f x + 2 * 0 * f x * F x)) -/ ring
    have e2 : dens 0 g x = t^2 * dens 0 F x / (4 * g x ^2) := by
      simp only [dens, gradSqOf, d, mul_pow, ← mul_sum, ← sum_div, Pi.zero_apply]; field_simp; /-> ⊢ (t ^ 2 * ∑ x_1, ∑ x_2, pd (unitOf x_1 x_2) F x ^ 2 + 2 ^ 3 * g x ^ 4 * 0) * 4 = t ^ 2 * 2 ^ 2 * (∑ x_1, ∑ x_2, pd (unitOf x_1 x_2) F x ^ 2 + 2 * 0 * F x ^ 2) -/ ring
    have e3 : dens 0 g x ≤ t * ε / 2 := by
      rw [e2, div_le_iff₀ (by positivity), g2]
      --> ⊢ t ^ 2 * dens 0 F x ≤ t * ε / 2 * (4 * (1 - t * F x))
      linear_combination t^2 * hB x + t * tB + (2 * t * ε) * p x
    beta_reduce
    rw [dens_mul (sg.differentiable (by simp)) hf, bd_mul dF hf, g2]
    --> ⊢ (1 - t * F x) * dens (UU N up nu) f x + 2 * g x * f x * bd 0 g f x + f x ^ 2 * dens 0 g x ≤ dens (UU N up nu) f x - t * (F x * dens (UU N up nu) f x + f x * bd 0 F f x) + t * ε / 2 * f x ^ 2
    linear_combination f x * e1 + f x ^ 2 * e3
  rw [integral_add (by exact i1.sub i2) (by fun_prop), integral_sub i1 i2, integral_const_mul, integral_const_mul, h1] at this
  --> this : 0 ≤ ((∫ (a : Config N), dens (UU N up nu) f a) - t * ∫ (a : Config N), bd (UU N up nu) (fun x => F x * f x) f a) + t * ε / 2 * 1
  exact le_of_mul_le_mul_left (by linarith) t0
end QM
end
end

-- Module An
section
noncomputable section
namespace QM
open Finset Numerics
variable {N up : ℕ} {nu : List (ℝ × Space)} {ψ : Config N → ℝ}
lemma dens_one {h : Space → ℝ} (hh : Differentiable ℝ h) (i : Fin N) (x) : dens 0 (fun x => h (x i)) x = gradSq h (x i) / 2 := by
  simp [dens, gradSqOf, pd_particle _ _ _ (hh _), gradSq, ← sum_div]
lemma bd_sum {ι} (s : Finset ι) (c : ι → ℝ) {f : ι → Config N → ℝ} {V} (hV : Weight V) (hf : ∀ i, Test (f i)) (hp : Test ψ) :
    ∫ x, bd V (fun x => ∑ i ∈ s, c i * f i x) ψ x = ∑ i ∈ s, c i * ∫ x, bd V (f i) ψ x := by
  have := form_sum (S := ⟨fun _ => 1, V, fun _ => True⟩) hV s c (fun i _ => (hf i).trial) hp.trial
  --> this : form { mass := fun x => 1, potential := V, Allowed := fun x => True } (fun x => ∑ i ∈ s, c i * f i x) ψ = ∑ i ∈ s, c i * form { mass := fun x => 1, potential := V, Allowed := fun x => True } (f i) ψ
  simpa only [form, bd, mul_one, sum_div] using this
lemma bd_add {f g V : Config N → ℝ} (hV : Weight V) (hf : Test f) (hg : Test g) (hp : Test ψ) :
    ∫ x, bd V (fun x => f x + g x) ψ x = (∫ x, bd V f ψ x) + ∫ x, bd V g ψ x := by
  have := form_add (S := ⟨fun _ => 1, V, fun _ => True⟩) hV hf.trial hg.trial hp.trial
  --> this : form { mass := fun x => 1, potential := V, Allowed := fun x => True } (fun x => f x + g x) ψ = form { mass := fun x => 1, potential := V, Allowed := fun x => True } f ψ + form { mass := fun x => 1, potential := V, Allowed := fun x => True } g ψ
  simpa only [form, bd, mul_one, sum_div] using this
lemma tmul {h : Space → ℝ} (hh : ContDiff ℝ (⊤:ℕ∞) h) (ht : Test ψ) (i : Fin N) : Test fun x => h (x i) * ψ x := ht.smooth_mul (by fun_prop)
def LL (up : ℕ) (nu : List (ℝ × Space)) (ψ : Config N → ℝ) (i : Fin N) (w : Space → ℝ) :=
  (∫ x, bd (UU N up nu) (fun x => w (x i) * ψ x) ψ x) - ∫ x, Ui nu i x * (w (x i) * ψ x^2)
lemma iU {w : Space → ℝ} (hw : ContDiff ℝ (⊤:ℕ∞) w) (ht : Test ψ) (i : Fin N) : Integrable fun x => Ui nu i x * (w (x i) * ψ x^2) := by
  have k (f : Config N → ℝ) (hf : Test f) : Integrable fun x => Ui nu i x * f x := by have := wUi (nu := nu) i; /-> this : Weight (Ui nu i) -/ fun_prop
  exact k _ (tmul hw (ht.pow 2) i)
lemma iW {w : Space → ℝ} (hw : Weight w) (ht : Test ψ) (i : Fin N) : Integrable fun x => w (x i) * ψ x^2 := by fun_prop
lemma chan (hn : ∀ y, 0 ≤ VN nu y) {h : Space → ℝ} (hh : ContDiff ℝ (⊤:ℕ∞) h) (hw : Weight (gradSq h)) (ht : Test ψ) (hp : Pauli up ψ) (i : Fin N) :
    (∫ x, gradSqOf i (fun x => h (x i) * ψ x) x) / 2 - (∫ x, gradSq h (x i) * ψ x^2)/2 ≤ LL up nu ψ i fun y => h y^2 := by
  have t := tmul hh ht i
  --> t : Test fun x => h (x i) * ψ x
  have d := hh.differentiable (by simp)
  --> d : Differentiable ℝ h
  have H := ionise (up := up) (i := i) hn t (fun a b ha hb hab h x => by simp [hp a b hab h, Equiv.swap_apply_of_ne_of_ne ha.symm hb.symm])
  --> H : ∫ (x : Config N), gradSqOf i (fun x => h (x i) * ψ x) x / 2 + Ui nu i x * (h (x i) * ψ x) ^ 2 ≤ ∫ (x : Config N), dens (UU N up nu) (fun x => h (x i) * ψ x) x
  have e (x) : dens (UU N up nu) (fun x => h (x i) * ψ x) x = bd (UU N up nu) (fun x => h (x i)^2 * ψ x) ψ x + gradSq h (x i) * ψ x^2 / 2 := by
    rw [dens_mul (by fun_prop) ht, bd_mul (by fun_prop) ht, dens_one d]
    --> ⊢ h (x i) ^ 2 * dens (UU N up nu) ψ x + 2 * h (x i) * ψ x * bd 0 (fun x => h (x i)) ψ x + ψ x ^ 2 * (gradSq h (x i) / 2) = h (x i) ^ 2 * dens (UU N up nu) ψ x + ψ x * bd 0 (fun x => h (x i) ^ 2) ψ x + gradSq h (x i) * ψ x ^ 2 / 2
    have : bd 0 (fun x => h (x i)^2) ψ x = 2 * h (x i) * bd 0 (fun x => h (x i)) ψ x := by
      simp only [bd, pd_pow (f := fun x : Config N => h (x i)) (x := x) (by fun_prop), mul_assoc, ← mul_sum, ← sum_div, Pi.zero_apply]; norm_num; /-> ⊢ h (x i) * ∑ i_1, ∑ i_2, pd (unitOf i_1 i_2) (fun x => h (x i)) x * pd (unitOf i_1 i_2) ψ x = 2 * (h (x i) * ((∑ i_1, ∑ k, pd (unitOf i_1 k) (fun x => h (x i)) x * pd (unitOf i_1 k) ψ x) / 2)) -/ ring
    rw [this]; /-> ⊢ … = h (x i) ^ 2 * dens (UU N up nu) ψ x + ψ x * (2 * h (x i) * bd 0 (fun x => h (x i)) ψ x) + gradSq h (x i) * ψ x ^ 2 / 2 -/ ring
  simp only [e, mul_pow] at H
  --> H : ∫ (x : Config N), … + Ui nu i x * (h (x i) ^ 2 * ψ x ^ 2) ≤ ∫ (x : Config N), bd (UU N up nu) (fun x => h (x i) ^ 2 * ψ x) ψ x + gradSq h (x i) * ψ x ^ 2 / 2
  rw [integral_add ((t.gradSqOf i).integrable.div_const 2) (iU (hh.pow 2) ht i), integral_add (bd_int wUU (tmul (hh.pow 2) ht i) ht) ((iW hw ht i).div_const 2), integral_div, integral_div] at H
  --> H : (∫ (a : Config N), gradSqOf i (fun x => h (x i) * ψ x) a) / 2 + ∫ (a : Config N), Ui nu i a * (h (a i) ^ 2 * ψ a ^ 2) ≤ (∫ (a : Config N), bd (UU N up nu) (fun x => h (x i) ^ 2 * ψ x) ψ a) + (∫ (a : Config N), gradSq h (a i) * ψ a ^ 2) / 2
  unfold LL; /-> ⊢ … ≤ (∫ (x : Config N), bd (UU N up nu) (fun x => (fun y => h y ^ 2) (x i) * ψ x) ψ x) - ∫ (x : Config N), Ui nu i x * ((fun y => h y ^ 2) (x i) * ψ x ^ 2) -/ linarith
lemma sgau (a : ℝ) (c : Space) : ContDiff ℝ (⊤:ℕ∞) fun x : Space => Real.exp (-a*‖x-c‖^2) :=
  (contDiff_const.mul ((contDiff_id.sub contDiff_const).norm_sq ℝ)).exp
lemma pgau (a : ℝ) (c x : Space) (k) : pd (unit k) (fun x : Space => Real.exp (-a*‖x-c‖^2)) x = -2*a*Real.exp (-a*‖x-c‖^2) * (x-c) k := by
  rw [pd_comp (p := fun t => Real.exp (-a*t)) (f := fun x : Space => ‖x-c‖^2) ((hasDerivAt_id' _).const_mul _).exp ((differentiableAt_id.sub_const c).norm_sq ℝ), pd_norm_sq, PiLp.sub_apply]; /-> ⊢ Real.exp (-a * ‖x - c‖ ^ 2) * (-a * 1) * (2 * (x.ofLp k - c.ofLp k)) = … * (x.ofLp k - c.ofLp k) -/ ring
lemma chanM (hn : ∀ y, 0 ≤ VN nu y) (ht : Test ψ) (hp : Pauli up ψ) (h1 : ∫ x, ψ x^2 = 1) {a : ℝ} (ha : 0 < a) (c : Space) (n : ℕ) :
    ∑ i, ∫ x, (a*(n+3/2-a*‖x i-c‖^2)*Real.exp (-a*‖x i-c‖^2)) * ψ x^2 ≤ ∑ i, LL up nu ψ i (fun x => Real.exp (-a*‖x-c‖^2)) + 2 * pen n a := by
  let h (x : Space) := Real.exp (-(a/2)*‖x-c‖^2)
  let φ := oscillatorState (fun _ => a) c
  have th : Trial h := by unfold h; /-> ⊢ Trial fun x => Real.exp (-(a / 2) * ‖x - c‖ ^ 2) -/ fun_prop (disch := positivity)
  have tp (m) : Trial (φ m) := trial_oscillatorState (fun _ => ha) c m
  have g (x) : gradSq h x = a^2*h x^2*‖x-c‖^2 := by
    simp only [gradSq, h, pgau, mul_pow, ← mul_sum, ← EuclideanSpace.real_norm_sq_eq]; /-> ⊢ (-2) ^ 2 * (a / 2) ^ 2 * Real.exp (-(a / 2) * ‖x - c‖ ^ 2) ^ 2 * ‖x - c‖ ^ 2 = a ^ 2 * Real.exp (-(a / 2) * ‖x - c‖ ^ 2) ^ 2 * ‖x - c‖ ^ 2 -/ ring
  have wg : Weight (gradSq h) := by rw [funext g]; clear_value h; /-> ⊢ Weight fun x => a ^ 2 * h x ^ 2 * ‖x - c‖ ^ 2 -/ fun_prop
  have k (i) : ∫ x, (a*(n+3/2-a*‖x i-c‖^2)*Real.exp (-a*‖x i-c‖^2)) * ψ x^2 ≤ LL up nu ψ i (fun x => Real.exp (-a*‖x-c‖^2)) + ∑ m ∈ shellsBelow n, a*(n-m 0-m 1-m 2) * rdm₁ ψ i (fun x => φ m x*h x) (fun x => φ m x*h x) := by
    have A := chan (h := h) hn (sgau _ _) wg ht hp i
    --> A : (∫ (x : Config N), gradSqOf i (fun x => h (x i) * ψ x) x) / 2 - (∫ (x : Config N), gradSq h (x i) * ψ x ^ 2) / 2 ≤ LL up nu ψ i fun y => h y ^ 2
    have B := lift₁ (tmul (h := h) (sgau _ _) ht i) i (t := shellsBelow n) (M := fun m l => if m = l then a*(n-m 0-m 1-m 2) else 0) (v := fun x => a^2/2*‖x-c‖^2) (e := a*(n+3/2)) (f := φ) (by fun_prop) (fun m _ => (tp m).weight) (fun u hu => by
      --> u : Space → ℝ;  hu : Test u
      --> ⊢ a * (↑n + 3 / 2) * ∫ (y : Space), u y ^ 2 ≤ form₁ (fun x => a ^ 2 / 2 * ‖x - c‖ ^ 2) u u + ∑ a_1 ∈ shellsBelow n, ∑ b ∈ shellsBelow n, (if a_1 = b then a * (↑n - ↑(a_1 0) - ↑(a_1 1) - ↑(a_1 2)) else 0) * ((∫ (y : Space), φ a_1 y * u y) * ∫ (y : Space), φ b y * u y)
      have := oscillator_shells ha c n hu.trial
      --> this : (a * (↑n + 3 / 2) * ∫ (x : Space), u x ^ 2) - ∑ m ∈ shellsBelow n, a * (↑n - ↑(m 0) - ↑(m 1) - ↑(m 2)) * (∫ (x : Space), oscillatorState (fun x => a) c m x * u x) ^ 2 ≤ form₁ (fun x => a ^ 2 / 2 * ‖x - c‖ ^ 2) u u
      simp only [ite_mul, zero_mul, sum_ite_eq, sum_ite_mem, inter_self, ← sq, φ]; /-> ⊢ … ≤ … + ∑ x ∈ shellsBelow n, a * (↑n - ↑(x 0) - ↑(x 1) - ↑(x 2)) * (∫ (y : Space), oscillatorState (fun x => a) c x y * u y) ^ 2 -/ linarith)
    --> B : a * (↑n + 3 / 2) * ∫ (x : Config N), (h (x i) * ψ x) ^ 2 ≤ ((∫ (x : Config N), gradSqOf i (fun x => h (x i) * ψ x) x) / 2 + ∫ (x : Config N), a ^ 2 / 2 * ‖x i - c‖ ^ 2 * (h (x i) * ψ x) ^ 2) + ∑ a_1 ∈ shellsBelow n, ∑ b ∈ shellsBelow n, (if a_1 = b then a * (↑n - ↑(a_1 0) - ↑(a_1 1) - ↑(a_1 2)) else 0) * rdm₁ (fun x => h (x i) * ψ x) i (φ a_1) (φ b)
    have r (m) : rdm₁ (fun x => h (x i)*ψ x) i (φ m) (φ m) = rdm₁ ψ i (fun x => φ m x*h x) (fun x => φ m x*h x) := by simp only [rdm₁, Function.update_self, mul_assoc]
    simp only [ite_mul, zero_mul, sum_ite_eq, sum_ite_mem, inter_self, r] at B
    --> B : … ≤ … + ∑ x ∈ shellsBelow n, a * (↑n - ↑(x 0) - ↑(x 1) - ↑(x 2)) * rdm₁ ψ i (fun x_1 => φ x x_1 * h x_1) fun x_1 => φ x x_1 * h x_1
    have e (x) : Real.exp (-a*‖x-c‖^2) = h x^2 := (exh _ _).symm
    simp only [e]
    --> ⊢ ∫ (x : Config N), … * h (x i) ^ 2 * ψ x ^ 2 ≤ (LL up nu ψ i fun x => h x ^ 2) + …
    have : ∫ x, (a*(n+3/2-a*‖x i-c‖^2)*h (x i)^2) * ψ x^2 = a*(n+3/2)*(∫ x, (h (x i)*ψ x)^2) - (∫ x, a^2/2*‖x i-c‖^2*(h (x i)*ψ x)^2) - (∫ x, gradSq h (x i)*ψ x^2)/2 := by
      simp only [g]; have := th.tempered; clear_value h
      --> this : Tempered h  ⊢ … = … - (∫ (x : Config N), a ^ 2 * h (x i) ^ 2 * ‖x i - c‖ ^ 2 * ψ x ^ 2) / 2
      rw [← integral_const_mul, ← integral_div, ← integral_sub (by fun_prop) (by fun_prop), ← integral_sub (by fun_prop) (by fun_prop)]
      --> ⊢ … = ∫ (a_1 : Config N), a * (↑n + 3 / 2) * (h (a_1 i) * ψ a_1) ^ 2 - a ^ 2 / 2 * ‖a_1 i - c‖ ^ 2 * (h (a_1 i) * ψ a_1) ^ 2 - a ^ 2 * h (a_1 i) ^ 2 * ‖a_1 i - c‖ ^ 2 * ψ a_1 ^ 2 / 2
      congr 1; ext; /-> x✝ : Config N  ⊢ a * (↑n + 3 / 2 - a * ‖x✝ i - c‖ ^ 2) * h (x✝ i) ^ 2 * ψ x✝ ^ 2 = a * (↑n + 3 / 2) * (h (x✝ i) * ψ x✝) ^ 2 - a ^ 2 / 2 * ‖x✝ i - c‖ ^ 2 * (h (x✝ i) * ψ x✝) ^ 2 - a ^ 2 * h (x✝ i) ^ 2 * ‖x✝ i - c‖ ^ 2 * ψ x✝ ^ 2 / 2 -/ ring
    linarith
  refine (sum_le_sum fun i _ => k i).trans ?_
  --> ⊢ ∑ i, ((LL up nu ψ i …) + ∑ m ∈ shellsBelow n, a * (↑n - ↑(m 0) - ↑(m 1) - ↑(m 2)) * rdm₁ ψ i (fun x => φ m x * h x) fun x => φ m x * h x) ≤ (∑ i, LL up nu ψ i fun x => Real.exp (-a * ‖x - c‖ ^ 2)) + 2 * pen n a
  have : pen n a = ∑ m ∈ shellsBelow n, a*(n-m 0-m 1-m 2) * ∫ x, (φ m x*h x)^2 := by
    simp only [φ, h, osc3 ha, Fin.prod_univ_three]; rw [sum_shellsBelow]; /-> ⊢ pen n a = ∑ i ∈ range n, ∑ j ∈ range (n - i), ∑ k ∈ range (n - i - j), a * (↑n - ↑(![i, j, k] 0) - ↑(![i, j, k] 1) - ↑(![i, j, k] 2)) * (osc (![i, j, k] 0) a * osc (![i, j, k] 1) a * osc (![i, j, k] 2) a) -/ rfl
  rw [sum_add_distrib, add_le_add_iff_left, sum_comm, this, mul_sum]
  --> ⊢ (∑ y ∈ shellsBelow n, ∑ x, a * (↑n - ↑(y 0) - ↑(y 1) - ↑(y 2)) * rdm₁ ψ x (fun x => φ y x * h x) fun x => φ y x * h x) ≤ ∑ i ∈ shellsBelow n, 2 * (a * (↑n - ↑(i 0) - ↑(i 1) - ↑(i 2)) * ∫ (x : Space), (φ i x * h x) ^ 2)
  refine sum_le_sum fun m hm => ?_
  --> m : Fin 3 → ℕ;  hm : m ∈ shellsBelow n
  --> ⊢ (∑ x, a * (↑n - ↑(m 0) - ↑(m 1) - ↑(m 2)) * rdm₁ ψ x (fun x => φ m x * h x) fun x => φ m x * h x) ≤ 2 * (a * (↑n - ↑(m 0) - ↑(m 1) - ↑(m 2)) * ∫ (x : Space), (φ m x * h x) ^ 2)
  have m0 : (m 0 + m 1 + m 2 : ℝ) < n := by
    have := (mem_filter.1 hm).2; rw [Fin.sum_univ_three] at this; /-> this : m 0 + m 1 + m 2 < n -/ exact_mod_cast this
  rw [← mul_sum, mul_left_comm 2]
  --> ⊢ (a * (↑n - ↑(m 0) - ↑(m 1) - ↑(m 2)) * ∑ i, rdm₁ ψ i (fun x => φ m x * h x) fun x => φ m x * h x) ≤ a * (↑n - ↑(m 0) - ↑(m 1) - ↑(m 2)) * (2 * ∫ (x : Space), (φ m x * h x) ^ 2)
  refine mul_le_mul_of_nonneg_left ?_ (mul_nonneg ha.le (by linarith))
  --> ⊢ (∑ i, rdm₁ ψ i (fun x => φ m x * h x) fun x => φ m x * h x) ≤ 2 * ∫ (x : Space), (φ m x * h x) ^ 2
  have b (s) : -(∫ x, (φ m x*h x)^2) ≤ ∑ i with spin up i = s, -rdm₁ ψ i (fun x => φ m x*h x) (fun x => φ m x*h x) := by
    have := spinRdm₁_le (g := fun x => φ m x*h x) s hp ht.rapid ((tp m).rapid.mul_slow th.slow)
    --> this : (spinRdm₁ up ψ s (fun x => φ m x * h x) fun x => φ m x * h x) ≤ (∫ (y : Space), (φ m y * h y) ^ 2) * ∫ (x : Config N), ψ x ^ 2
    rw [h1, mul_one] at this; rw [sum_neg_distrib]; /-> this : (spinRdm₁ up ψ s (fun x => φ m x * h x) fun x => φ m x * h x) ≤ ∫ (y : Space), (φ m y * h y) ^ 2  ⊢ -∫ (x : Space), (φ m x * h x) ^ 2 ≤ -∑ x with spin up x = s, rdm₁ ψ x (fun x => φ m x * h x) fun x => φ m x * h x -/ exact neg_le_neg this
  have := add_spins (b 0) (b 1)
  --> this : (-∫ (x : Space), (φ m x * h x) ^ 2) + -∫ (x : Space), (φ m x * h x) ^ 2 ≤ ∑ i, -rdm₁ ψ i (fun x => φ m x * h x) fun x => φ m x * h x
  rw [sum_neg_distrib] at this; /-> this : … ≤ -∑ x, rdm₁ ψ x (fun x => φ m x * h x) fun x => φ m x * h x -/ linarith
variable {o : ℕ}
lemma see (i) : ContDiff ℝ (⊤:ℕ∞) (ee i) := sgau _ _
lemma suu (o k) : ContDiff ℝ (⊤:ℕ∞) (uu o k) := ContDiff.sum fun i _ => contDiff_const.mul (see i)
lemma sww (o) : ContDiff ℝ (⊤:ℕ∞) (ww o) := ((suu o 0).pow 2).add (suu o 3)
lemma tuu (ha : ∀ i ∈ II o, 0 < al i) (k) : Trial (uu o k) := Trial.sum _ fun i hi => by have := ha i hi; unfold ee; /-> this : 0 < al i  ⊢ Trial fun x => am i k * Real.exp (-al i * ‖x - pt i‖ ^ 2) -/ fun_prop (disch := positivity)
lemma guu (x) : gradSq (uu o 0) x = ‖GU o x‖^2 := by
  rw [EuclideanSpace.real_norm_sq_eq]; refine sum_congr rfl fun k _ => ?_
  --> k : Fin 3;  x✝ : k ∈ univ  ⊢ pd (unit k) (uu o 0) x ^ 2 = (GU o x).ofLp k ^ 2
  congr 1; unfold uu
  --> ⊢ pd (unit k) (fun x => ∑ i ∈ II o, am i 0 * ee i x) x = (GU o x).ofLp k
  rw [pd_sum _ fun i _ => ((see i).differentiable (by simp) x).const_mul _]
  --> ⊢ ∑ i ∈ II o, pd (unit k) (fun y => am i 0 * ee i y) x = (GU o x).ofLp k
  simp only [pd_const_mul, ee, pgau, GU, WithLp.ofLp_sum, Finset.sum_apply, gv, PiLp.smul_apply, smul_eq_mul]
  --> ⊢ ∑ i ∈ II o, am i 0 * (-2 * al i * Real.exp (-al i * ‖x - pt i‖ ^ 2) * (x - pt i).ofLp k) = ∑ c ∈ II o, (0 + -2 * al c * am c 0 * ‖x - pt c‖) * Real.exp (-al c * ‖x - pt c‖ ^ 2) / ‖x - pt c‖ * (x - pt c).ofLp k
  refine sum_congr rfl fun i _ => ?_
  --> i : ℕ;  x✝ : i ∈ II o
  --> ⊢ … = (0 + -2 * al i * am i 0 * ‖x - pt i‖) * Real.exp (-al i * ‖x - pt i‖ ^ 2) / ‖x - pt i‖ * (x - pt i).ofLp k
  by_cases h : x - pt i = 0
  --> h : x - pt i = 0
  · simp [h]
  --> h : ¬x - pt i = 0
  have := norm_ne_zero_iff.2 h
  --> this : ‖x - pt i‖ ≠ 0
  rw [zero_add]; /-> ⊢ … = -2 * al i * am i 0 * ‖x - pt i‖ * Real.exp (-al i * ‖x - pt i‖ ^ 2) / ‖x - pt i‖ * (x - pt i).ofLp k -/ field_simp
lemma wd {a : ℝ} (ha : 0 < a) (b c : ℝ) (p : Space) : ∃ F : Fin 3 → Space → ℝ, (∀ k, WeakDeriv (unit k) (fun x => gv a b c (x-p) k) (F k)) ∧
    ∀ x, x ≠ p → ∑ k, F k x = 2*(b*Real.exp (-a*‖x-p‖^2)/‖x-p‖ + (3/2*c-a*(b*‖x-p‖+c*‖x-p‖^2))*Real.exp (-a*‖x-p‖^2)) := by
  refine ⟨_, WeakDeriv.radial (g := fun r => (b+c*r)*Real.exp (-a*r^2)) (g' := fun r => (c-2*a*r*(b+c*r))*Real.exp (-a*r^2)) p Set.countable_empty (by fun_prop) (fun r _ _ => ?_) (by fun_prop (disch := positivity)) (by fun_prop (disch := positivity)), fun x hx => ?_⟩
  --> r : ℝ;  x✝¹ : r > 0;  x✝ : r ∉ ∅
  --> ⊢ HasDerivAt (fun r => (b + c * r) * Real.exp (-a * r ^ 2)) ((c - 2 * a * r * (b + c * r)) * Real.exp (-a * r ^ 2)) r
  · exact ((((hasDerivAt_id' r).const_mul c).const_add b).mul ((hasDerivAt_pow 2 r).const_mul (-a)).exp).congr_deriv (by simp; /-> ⊢ c * Real.exp (-(a * r ^ 2)) + -((b + c * r) * (Real.exp (-(a * r ^ 2)) * (a * (2 * r)))) = (c - 2 * a * r * (b + c * r)) * Real.exp (-(a * r ^ 2)) -/ ring)
  --> x : Space;  hx : x ≠ p
  --> ⊢ ∑ k, ((b + c * ‖x - p‖) * Real.exp (-a * ‖x - p‖ ^ 2) / ‖x - p‖ + ((c - 2 * a * ‖x - p‖ * (b + c * ‖x - p‖)) * Real.exp (-a * ‖x - p‖ ^ 2) - (b + c * ‖x - p‖) * Real.exp (-a * ‖x - p‖ ^ 2) / ‖x - p‖) * ((x - p).ofLp k / ‖x - p‖) ^ 2) = …
  have := norm_sub_pos_iff.2 hx
  --> this : 0 < ‖x - p‖
  simp only [sum_add_distrib, ← mul_sum, div_pow, ← sum_div, ← EuclideanSpace.real_norm_sq_eq, sum_const, card_fin, nsmul_eq_mul]
  --> ⊢ (b + c * ‖x - p‖) * (↑3 * Real.exp (-a * ‖x - p‖ ^ 2)) / ‖x - p‖ + … * (‖x - p‖ ^ 2 / ‖x - p‖ ^ 2) = …
  field_simp; /-> ⊢ (b + c * ‖x - p‖) * ↑3 + (‖x - p‖ * (c - ‖x - p‖ * (b + c * ‖x - p‖) * a * 2) - (b + c * ‖x - p‖)) = b * 2 + ‖x - p‖ * (c * 3 - ‖x - p‖ * (b + c * ‖x - p‖) * a * 2) -/ ring
lemma bar (ha : ∀ i ∈ II o, 0 < al i) : Weight (fun x => SS o x+DD o x-‖GG o x‖^2/2) ∧ ∀ u, Test u → ∫ x, (SS o x+DD o x-‖GG o x‖^2/2) * u x^2 ≤ (∫ x, gradSq u x)/2 := by
  have w1 : Weight (SS o) := Weight.sum _ fun i hi => by have := ha i hi; unfold ee; /-> i : ℕ;  hi : i ∈ II o;  this : 0 < al i  ⊢ Weight fun x => bb i * Real.exp (-al i * ‖x - pt i‖ ^ 2) / ‖x - pt i‖ -/ fun_prop (disch := positivity)
  have w2 : Weight (DD o) := Weight.sum _ fun i hi => by have := ha i hi; unfold ee; /-> i : ℕ;  hi : i ∈ II o;  this : 0 < al i  ⊢ Weight fun x => (3 / 2 * am i 1 - al i * (bb i * ‖x - pt i‖ + am i 1 * ‖x - pt i‖ ^ 2)) * Real.exp (-al i * ‖x - pt i‖ ^ 2) -/ fun_prop (disch := positivity)
  have eG (x k) : GG o x k = ∑ i ∈ II o, gv (al i) (bb i) (am i 1) (x-pt i) k := by simp [GG]
  have w3 : Weight fun x => ‖GG o x‖^2 := by
    simp only [EuclideanSpace.real_norm_sq_eq, eG]
    --> ⊢ Weight fun x => ∑ x_1, (∑ x_2 ∈ II o, (gv (al x_2) (bb x_2) (am x_2 1) (x - pt x_2)).ofLp x_1) ^ 2
    have q (f : Space → ℝ) (h : Weight₂ f) : Weight fun x => f x^2 := by fun_prop
    refine Weight.sum _ fun k _ => q _ (Weight₂.sum _ fun i hi => ?_)
    --> k : Fin 3;  x✝ : k ∈ univ;  i : ℕ;  hi : i ∈ II o
    --> ⊢ Weight₂ fun x => (gv (al i) (bb i) (am i 1) (x - pt i)).ofLp k
    have := ha i hi
    --> this : 0 < al i
    simp only [gv, PiLp.smul_apply, smul_eq_mul, PiLp.sub_apply]; /-> ⊢ Weight₂ fun x => (bb i + am i 1 * ‖x - pt i‖) * Real.exp (-al i * ‖x - pt i‖ ^ 2) / ‖x - pt i‖ * (x.ofLp k - (pt i).ofLp k) -/ fun_prop (disch := positivity)
  have W : Weight (fun x => SS o x+DD o x-‖GG o x‖^2/2) := (w1.add w2).sub (w3.div_const 2)
  refine ⟨W, fun u hu => ?_⟩
  --> u : Space → ℝ;  hu : Test u
  choose! F h1 h2 using fun i hi => wd (ha i hi) (bb i) (am i 1) (pt i)
  --> F : ℕ → Fin 3 → Space → ℝ
  --> h1 : ∀ i ∈ II o, ∀ (k : Fin 3), WeakDeriv (unit k) (fun x => (gv (al i) (bb i) (am i 1) (x - pt i)).ofLp k) (F i k)
  --> h2 : ∀ i ∈ II o, ∀ (x : Space), x ≠ pt i → ∑ k, F i k x = 2 * (bb i * Real.exp (-al i * ‖x - pt i‖ ^ 2) / ‖x - pt i‖ + (3 / 2 * am i 1 - al i * (bb i * ‖x - pt i‖ + am i 1 * ‖x - pt i‖ ^ 2)) * Real.exp (-al i * ‖x - pt i‖ ^ 2))
  have := barta (e := unit) (w := fun _ _ => 1) hu (fun k => WeakDeriv.sum (II o) fun i hi => h1 i hi k) (fun _ => by fun_prop) (W.const_mul 2) (by
    --> ⊢ ∀ᵐ (x : Space), (∀ (k : Fin 3), 0 ≤ 1 ∧ (1 = 0 → ∑ a ∈ II o, (gv (al a) (bb a) (am a 1) (x - pt a)).ofLp k = 0)) ∧ 2 * … ≤ ∑ k, (∑ a ∈ II o, F a k x - (∑ a ∈ II o, (gv (al a) (bb a) (am a 1) (x - pt a)).ofLp k) ^ 2 / 1)
    filter_upwards [ae_all_iff.2 fun i => (volume : Measure Space).ae_ne (pt i)] with x hx
    --> x : Space;  hx : ∀ (i : ℕ), x ≠ pt i
    refine ⟨by simp, le_of_eq ?_⟩
    --> ⊢ 2 * (SS o x + DD o x - ‖GG o x‖ ^ 2 / 2) = ∑ k, (∑ a ∈ II o, F a k x - (∑ a ∈ II o, (gv (al a) (bb a) (am a 1) (x - pt a)).ofLp k) ^ 2 / 1)
    simp only [← eG, div_one, sum_sub_distrib, ← EuclideanSpace.real_norm_sq_eq]
    --> ⊢ 2 * (SS o x + DD o x - ‖GG o x‖ ^ 2 / 2) = ∑ x_1, ∑ a ∈ II o, F a x_1 x - ‖GG o x‖ ^ 2
    rw [sum_comm, sum_congr rfl fun i hi => h2 i hi x (hx i), ← mul_sum, sum_add_distrib]
    --> ⊢ … = 2 * (∑ x_1 ∈ II o, bb x_1 * Real.exp (-al x_1 * ‖x - pt x_1‖ ^ 2) / ‖x - pt x_1‖ + ∑ x_1 ∈ II o, (3 / 2 * am x_1 1 - al x_1 * (bb x_1 * ‖x - pt x_1‖ + am x_1 1 * ‖x - pt x_1‖ ^ 2)) * Real.exp (-al x_1 * ‖x - pt x_1‖ ^ 2)) - ‖GG o x‖ ^ 2
    simp only [SS, DD, ee]; /-> ⊢ 2 * (∑ i ∈ II o, bb i * Real.exp (-al i * ‖x - pt i‖ ^ 2) / ‖x - pt i‖ + ∑ i ∈ II o, (3 / 2 * am i 1 - al i * (bb i * ‖x - pt i‖ + am i 1 * ‖x - pt i‖ ^ 2)) * Real.exp (-al i * ‖x - pt i‖ ^ 2) - ‖GG o x‖ ^ 2 / 2) = 2 * (∑ i ∈ II o, bb i * Real.exp (-al i * ‖x - pt i‖ ^ 2) / ‖x - pt i‖ + …) - ‖GG o x‖ ^ 2 -/ ring)
  --> this : ∫ (x : Space), 2 * (SS o x + DD o x - ‖GG o x‖ ^ 2 / 2) * u x ^ 2 ≤ ∫ (x : Space), ∑ k, 1 * pd (unit k) u x ^ 2
  simp only [mul_assoc, integral_const_mul, one_mul] at this
  --> this : 2 * ∫ (a : Space), (SS o a + DD o a - ‖GG o a‖ ^ 2 / 2) * u a ^ 2 ≤ ∫ (x : Space), ∑ x_1, pd (unit x_1) u x ^ 2
  unfold gradSq; /-> ⊢ ∫ (x : Space), (SS o x + DD o x - ‖GG o x‖ ^ 2 / 2) * u x ^ 2 ≤ (∫ (x : Space), ∑ k, pd (unit k) u x ^ 2) / 2 -/ linarith
lemma total (hn : ∀ y, 0 ≤ VN nu y) (ha : ∀ i ∈ II o, 0 < al i) (hm : ∀ i ∈ II o, 0 ≤ am i 3) (ht : Test ψ) (hp : Pauli up ψ) (h1 : ∫ x, ψ x^2 = 1) :
    Weight (QQ o) ∧ ∑ i, ∫ x, QQ o (x i) * ψ x^2 ≤ ∑ i, LL up nu ψ i (ww o) + ∑ a ∈ II o, am a 3 * (2*pen (sh a) (al a)) := by
  obtain ⟨W, hW⟩ := bar ha
  --> W : Weight fun x => SS o x + DD o x - ‖GG o x‖ ^ 2 / 2
  --> hW : ∀ (u : Space → ℝ), Test u → ∫ (x : Space), (SS o x + DD o x - ‖GG o x‖ ^ 2 / 2) * u x ^ 2 ≤ (∫ (x : Space), gradSq u x) / 2
  obtain ⟨A, hA⟩ : ∃ A : Space → ℝ, ∀ x, SS o x+DD o x-‖GG o x‖^2/2 = A x := ⟨_, fun _ => rfl⟩
  unfold QQ
  --> ⊢ (Weight fun x => (SS o x + DD o x - ‖GG o x‖ ^ 2 / 2) * uu o 0 x ^ 2 - ‖GU o x‖ ^ 2 / 2 + BB o x) ∧ ∑ i, ∫ (x : Config N), ((SS o (x i) + DD o (x i) - ‖GG o (x i)‖ ^ 2 / 2) * uu o 0 (x i) ^ 2 - ‖GU o (x i)‖ ^ 2 / 2 + BB o (x i)) * ψ x ^ 2 ≤ …
  simp only [hA, ← guu] at W hW ⊢
  --> W : Weight fun x => A x
  --> hW : ∀ (u : Space → ℝ), Test u → ∫ (x : Space), A x * u x ^ 2 ≤ (∫ (x : Space), gradSq u x) / 2
  --> ⊢ (Weight fun x => A x * uu o 0 x ^ 2 - gradSq (uu o 0) x / 2 + BB o x) ∧ ∑ x, ∫ (x_1 : Config N), (A (x_1 x) * uu o 0 (x_1 x) ^ 2 - gradSq (uu o 0) (x_1 x) / 2 + BB o (x_1 x)) * ψ x_1 ^ 2 ≤ …
  have tu := tuu ha 0
  --> tu : Trial (uu o 0)
  have k (u : Space → ℝ) (hu : Trial u) : Weight (gradSq u) ∧ Weight fun x => A x * u x^2 := ⟨by unfold gradSq; fun_prop, by fun_prop⟩
  obtain ⟨wg, wa⟩ := k _ tu
  --> wg : Weight (gradSq (uu o 0));  wa : Weight fun x => A x * uu o 0 x ^ 2
  have wb (a) (h : a ∈ II o) : Weight fun x => al a*(sh a+3/2-al a*‖x-pt a‖^2)*ee a x := by have := ha a h; unfold ee; /-> this : 0 < al a  ⊢ Weight fun x => al a * (↑(sh a) + 3 / 2 - al a * ‖x - pt a‖ ^ 2) * Real.exp (-al a * ‖x - pt a‖ ^ 2) -/ fun_prop (disch := positivity)
  have wB : Weight (BB o) := Weight.sum _ fun a h => (wb a h).const_mul _
  refine ⟨(wa.sub (wg.div_const 2)).add wB, ?_⟩
  --> ⊢ ∑ x, ∫ (x_1 : Config N), (A (x_1 x) * uu o 0 (x_1 x) ^ 2 - gradSq (uu o 0) (x_1 x) / 2 + BB o (x_1 x)) * ψ x_1 ^ 2 ≤ ∑ i, LL up nu ψ i (ww o) + ∑ a ∈ II o, am a 3 * (2 * pen (sh a) (al a))
  have eL (i) : LL up nu ψ i (ww o) = LL up nu ψ i (fun x => uu o 0 x^2) + ∑ a ∈ II o, am a 3 * LL up nu ψ i (ee a) := by
    have : LL up nu ψ i (uu o 3) = ∑ a ∈ II o, am a 3 * LL up nu ψ i (ee a) := by
      simp only [LL, uu, sum_mul, mul_sum, mul_assoc, mul_sub, sum_sub_distrib, mul_left_comm (Ui _ _ _) (am _ _)]
      --> ⊢ (∫ (x : Config N), bd (UU N up nu) (fun x => ∑ x_1 ∈ II o, am x_1 3 * (ee x_1 (x i) * ψ x)) ψ x) - ∫ (x : Config N), ∑ x_1 ∈ II o, am x_1 3 * (Ui nu i x * (ee x_1 (x i) * ψ x ^ 2)) = (∑ x ∈ II o, am x 3 * ∫ (x_1 : Config N), bd (UU N up nu) (fun x_2 => ee x (x_2 i) * ψ x_2) ψ x_1) - ∑ x ∈ II o, am x 3 * ∫ (x_1 : Config N), Ui nu i x_1 * (ee x (x_1 i) * ψ x_1 ^ 2)
      rw [bd_sum _ _ wUU (fun a => tmul (see a) ht i) ht, integral_finsetSum _ fun a _ => (iU (see a) ht i).const_mul _]
      --> ⊢ (∑ i_1 ∈ II o, am i_1 3 * ∫ (x : Config N), bd (UU N up nu) (fun x => ee i_1 (x i) * ψ x) ψ x) - ∑ i_1 ∈ II o, ∫ (a : Config N), am i_1 3 * (Ui nu i a * (ee i_1 (a i) * ψ a ^ 2)) = …
      simp only [integral_const_mul]
    rw [← this]; simp only [LL, ww, add_mul, mul_add]
    rw [bd_add wUU (tmul ((suu o 0).pow 2) ht i) (tmul (suu o 3) ht i) ht, integral_add (iU ((suu o 0).pow 2) ht i) (iU (suu o 3) ht i)]; ring
  have eQ (i) : ∫ x, (A (x i)*uu o 0 (x i)^2 - gradSq (uu o 0) (x i)/2 + BB o (x i))*ψ x^2 ≤ LL up nu ψ i (fun x => uu o 0 x^2) + ∑ a ∈ II o, am a 3 * ∫ x, (al a*(sh a+3/2-al a*‖x i-pt a‖^2)*ee a (x i))*ψ x^2 := by
    simp only [add_mul]
    --> ⊢ ∫ (x : Config N), (A (x i) * uu o 0 (x i) ^ 2 - gradSq (uu o 0) (x i) / 2) * ψ x ^ 2 + BB o (x i) * ψ x ^ 2 ≤ …
    rw [integral_add (iW (wa.sub (wg.div_const 2)) ht i) (iW wB ht i)]
    --> ⊢ (∫ (a : Config N), (A (a i) * uu o 0 (a i) ^ 2 - gradSq (uu o 0) (a i) / 2) * ψ a ^ 2) + ∫ (a : Config N), BB o (a i) * ψ a ^ 2 ≤ …
    refine add_le_add (le_trans ?_ (chan hn (suu o 0) wg ht hp i)) (le_of_eq ?_)
    --> ⊢ ∫ (a : Config N), … ≤ (∫ (x : Config N), gradSqOf i (fun x => uu o 0 (x i) * ψ x) x) / 2 - (∫ (x : Config N), gradSq (uu o 0) (x i) * ψ x ^ 2) / 2
    · simp only [sub_mul, div_mul_eq_mul_div]
      --> ⊢ ∫ (a : Config N), A (a i) * uu o 0 (a i) ^ 2 * ψ a ^ 2 - gradSq (uu o 0) (a i) * ψ a ^ 2 / 2 ≤ …
      rw [integral_sub (iW wa ht i) ((iW wg ht i).div_const 2), integral_div]
      --> ⊢ (∫ (a : Config N), …) - (∫ (a : Config N), gradSq (uu o 0) (a i) * ψ a ^ 2) / 2 ≤ …
      have B := lift₁ (tmul (suu o 0) ht i) i (t := (∅ : Finset ℕ)) (M := 0) (v := fun x => -A x) (e := 0) (f := 0) (by fun_prop) (by simp) (fun u hu => by
        --> u : Space → ℝ;  hu : Test u
        --> ⊢ 0 * ∫ (y : Space), u y ^ 2 ≤ form₁ (fun x => -A x) u u + ∑ a ∈ ∅, ∑ b ∈ ∅, 0 a b * ((∫ (y : Space), 0 a y * u y) * ∫ (y : Space), 0 b y * u y)
        rw [form₁_self (by fun_prop) hu.trial]; /-> ⊢ 0 * ∫ (y : Space), u y ^ 2 ≤ ((∫ (x : Space), gradSq u x) / 2 + ∫ (x : Space), -A x * u x ^ 2) + … -/ simpa [integral_neg] using hW u hu)
      --> B : 0 * ∫ (x : Config N), (uu o 0 (x i) * ψ x) ^ 2 ≤ ((∫ (x : Config N), gradSqOf i (fun x => uu o 0 (x i) * ψ x) x) / 2 + ∫ (x : Config N), -A (x i) * (uu o 0 (x i) * ψ x) ^ 2) + ∑ a ∈ ∅, ∑ b ∈ ∅, 0 a b * rdm₁ (fun x => uu o 0 (x i) * ψ x) i (0 a) (0 b)
      simp only [neg_mul, integral_neg, sum_empty, mul_pow, ← mul_assoc] at B; /-> B : 0 * ∫ (x : Config N), uu o 0 (x i) ^ 2 * ψ x ^ 2 ≤ (… + -∫ (a : Config N), A (a i) * uu o 0 (a i) ^ 2 * ψ a ^ 2) + 0 -/ linarith
    --> ⊢ ∫ (a : Config N), BB o (a i) * ψ a ^ 2 = ∑ a ∈ II o, am a 3 * ∫ (x : Config N), al a * (↑(sh a) + 3 / 2 - al a * ‖x i - pt a‖ ^ 2) * ee a (x i) * ψ x ^ 2
    · simp only [← integral_const_mul]
      --> ⊢ … = ∑ x ∈ II o, ∫ (a : Config N), am x 3 * (al x * (↑(sh x) + 3 / 2 - al x * ‖a i - pt x‖ ^ 2) * ee x (a i) * ψ a ^ 2)
      rw [← integral_finsetSum _ fun a h => (iW (wb a h) ht i).const_mul _]
      --> ⊢ … = ∫ (a : Config N), ∑ i_1 ∈ II o, am i_1 3 * (al i_1 * (↑(sh i_1) + 3 / 2 - al i_1 * ‖a i - pt i_1‖ ^ 2) * ee i_1 (a i) * ψ a ^ 2)
      simp only [BB, sum_mul, mul_assoc]
  refine (sum_le_sum fun i _ => eQ i).trans ?_
  --> ⊢ ∑ i, ((LL up nu ψ i fun x => uu o 0 x ^ 2) + ∑ a ∈ II o, am a 3 * ∫ (x : Config N), al a * (↑(sh a) + 3 / 2 - al a * ‖x i - pt a‖ ^ 2) * ee a (x i) * ψ x ^ 2) ≤ …
  simp only [eL, sum_add_distrib]
  --> ⊢ (∑ x, LL up nu ψ x fun x => uu o 0 x ^ 2) + ∑ x, ∑ a ∈ II o, am a 3 * ∫ (x_1 : Config N), al a * (↑(sh a) + 3 / 2 - al a * ‖x_1 x - pt a‖ ^ 2) * ee a (x_1 x) * ψ x_1 ^ 2 ≤ (∑ x, LL up nu ψ x fun x => uu o 0 x ^ 2) + ∑ x, ∑ a ∈ II o, am a 3 * LL up nu ψ x (ee a) + …
  rw [add_assoc, add_le_add_iff_left, sum_comm, sum_comm (s := univ), ← sum_add_distrib]
  --> ⊢ ∑ y ∈ II o, ∑ x, am y 3 * ∫ (x_1 : Config N), al y * (↑(sh y) + 3 / 2 - al y * ‖x_1 x - pt y‖ ^ 2) * ee y (x_1 x) * ψ x_1 ^ 2 ≤ ∑ x ∈ II o, (∑ x_1, am x 3 * LL up nu ψ x_1 (ee x) + am x 3 * (2 * pen (sh x) (al x)))
  refine sum_le_sum fun a h => ?_
  --> a : ℕ;  h : a ∈ II o
  --> ⊢ ∑ x, am a 3 * ∫ (x_1 : Config N), al a * (↑(sh a) + 3 / 2 - al a * ‖x_1 x - pt a‖ ^ 2) * ee a (x_1 x) * ψ x_1 ^ 2 ≤ ∑ x, am a 3 * LL up nu ψ x (ee a) + am a 3 * (2 * pen (sh a) (al a))
  rw [← mul_sum, ← mul_sum, ← mul_add]
  --> ⊢ am a 3 * ∑ i, ∫ (x : Config N), al a * (↑(sh a) + 3 / 2 - al a * ‖x i - pt a‖ ^ 2) * ee a (x i) * ψ x ^ 2 ≤ am a 3 * (∑ i, LL up nu ψ i (ee a) + 2 * pen (sh a) (al a))
  exact mul_le_mul_of_nonneg_left (chanM hn ht hp h1 (ha a h) _ _) (hm a h)
def CC (o : ℕ) := ∑ a ∈ II o, ∑ b ∈ II o, am a 2 * softCoulomb (1/√(al a+al b)) ‖pt a-pt b‖ * am b 2
lemma pair (ha : ∀ i ∈ II o, 0 < al i) (hw : 0 < wid o) (u : Fin N → ℝ) (hu : ∀ i, 0 ≤ u i) (x : Config N) (hx : ∀ i j, i ≠ j → x i ≠ x j) :
    2 * ∑ i, u i * PP o (x i) - ∑ i, u i^2 * kz o - CC o ≤ ∑ i, u i^2 * ∑ j, 1/‖x i-x j‖ := by
  let s : Fin N ⊕ ℕ → ℝ := Sum.elim (fun _ => wid o) fun a => if a ∈ II o then al a else 1
  have K := (posKernel_cloud_coulomb (Sum.elim x pt) (s := s) (by rintro (a|a); exact hw; simp only [s, Sum.elim_inr]; split_ifs with h; exacts [ha a h, one_pos])).sum_nonneg (univ.disjSum (II o)) (Sum.elim u fun a => -am a 2) id
  --> K : 0 ≤ ∑ i ∈ univ.disjSum (II o), ∑ j ∈ univ.disjSum (II o), Sum.elim u (fun a => -am a 2) i * softCoulomb (1 / √(s (id i) + s (id j))) ‖Sum.elim x pt (id i) - Sum.elim x pt (id j)‖ * Sum.elim u (fun a => -am a 2) j
  simp +contextual only [id, sum_disjSum, s, Sum.elim_inl, Sum.elim_inr, sum_add_distrib, if_true, neg_mul, mul_neg, sum_neg_distrib, neg_neg] at K
  --> K : 0 ≤ ∑ x_1, ∑ x_2, u x_1 * softCoulomb (1 / √(wid o + wid o)) ‖x x_1 - x x_2‖ * u x_2 + -∑ x_1 ∈ II o, ∑ x_2, am x_1 2 * softCoulomb (1 / √(al x_1 + wid o)) ‖pt x_1 - x x_2‖ * u x_2 + -(∑ x_1, ∑ x_2 ∈ II o, u x_1 * softCoulomb (1 / √(wid o + al x_2)) ‖x x_1 - pt x_2‖ * am x_2 2 + -∑ x ∈ II o, ∑ x_1 ∈ II o, am x 2 * softCoulomb (1 / √(al x + al x_1)) ‖pt x - pt x_1‖ * am x_1 2)
  have e1 : ∑ i, u i * PP o (x i) = ∑ i, ∑ a ∈ II o, u i * softCoulomb (1/√(wid o+al a)) ‖x i-pt a‖ * am a 2 := by
    simp only [PP, mul_sum]; /-> ⊢ ∑ i, ∑ i_1 ∈ II o, u i * (am i_1 2 * softCoulomb (1 / √(wid o + al i_1)) ‖x i - pt i_1‖) = … -/ exact sum_congr rfl fun _ _ => sum_congr rfl fun _ _ => by ring
  have e2 : ∑ i, u i * PP o (x i) = ∑ a ∈ II o, ∑ i, am a 2 * softCoulomb (1/√(al a+wid o)) ‖pt a-x i‖ * u i := by
    rw [e1, sum_comm]; /-> ⊢ ∑ y ∈ II o, ∑ x_1, u x_1 * softCoulomb (1 / √(wid o + al y)) ‖x x_1 - pt y‖ * am y 2 = … -/ exact sum_congr rfl fun _ _ => sum_congr rfl fun _ _ => by rw [add_comm, norm_sub_rev]; /-> x✝² : x✝³ ∈ II o;  x✝¹ : Fin N;  x✝ : x✝¹ ∈ univ  ⊢ u x✝¹ * softCoulomb (1 / √(al x✝³ + wid o)) ‖pt x✝³ - x x✝¹‖ * am x✝³ 2 = am x✝³ 2 * softCoulomb (1 / √(al x✝³ + wid o)) ‖pt x✝³ - x x✝¹‖ * u x✝¹ -/ ring
  have b (i j) : u i * softCoulomb (1/√(wid o+wid o)) ‖x i-x j‖ * u j ≤ (u i^2*(1/‖x i-x j‖) + u j^2*(1/‖x j-x i‖))/2 + if i = j then u i^2*kz o else 0 := by
    split_ifs with h
    --> h : i = j  ⊢ … ≤ … + u i ^ 2 * kz o
    · simp only [h, sub_self, norm_zero, softCoulomb_zero, kz]; apply le_of_eq; /-> ⊢ u j * (2 * (1 / √(wid o + wid o)) / √Real.pi) * u j = (u j ^ 2 * (1 / 0) + u j ^ 2 * (1 / 0)) / 2 + u j ^ 2 * (2 * (1 / √(wid o + wid o)) / √Real.pi) -/ ring
    --> h : ¬i = j
    --> ⊢ u i * softCoulomb (1 / √(wid o + wid o)) ‖x i - x j‖ * u j ≤ (u i ^ 2 * (1 / ‖x i - x j‖) + u j ^ 2 * (1 / ‖x j - x i‖)) / 2 + 0
    rw [norm_sub_rev (x j)]
    --> ⊢ … ≤ (u i ^ 2 * (1 / ‖x i - x j‖) + u j ^ 2 * (1 / ‖x i - x j‖)) / 2 + 0
    have := mul_le_mul_of_nonneg_left (softCoulomb_le (1/√(wid o+wid o)) (norm_sub_pos_iff.2 (hx i j h))) (mul_nonneg (hu i) (hu j))
    --> this : u i * u j * softCoulomb (1 / √(wid o + wid o)) ‖x i - x j‖ ≤ u i * u j * (1 / ‖x i - x j‖)
    have : 0 ≤ (u i-u j)^2*(1/‖x i-x j‖) := by positivity
    linarith
  have B := sum_le_sum (s := univ) fun i _ => sum_le_sum (s := univ) fun j _ => b i j
  --> B : ∑ i, ∑ i_1, u i * softCoulomb (1 / √(wid o + wid o)) ‖x i - x i_1‖ * u i_1 ≤ ∑ i, ∑ i_1, ((u i ^ 2 * (1 / ‖x i - x i_1‖) + u i_1 ^ 2 * (1 / ‖x i_1 - x i‖)) / 2 + if i = i_1 then u i ^ 2 * kz o else 0)
  simp only [sum_add_distrib, ← sum_div _ _ (2:ℝ), sum_ite_eq, mem_univ, if_true] at B
  --> B : … ≤ (∑ x_1, ∑ x_2, u x_1 ^ 2 * (1 / ‖x x_1 - x x_2‖) + ∑ x_1, ∑ x_2, u x_2 ^ 2 * (1 / ‖x x_2 - x x_1‖)) / 2 + ∑ x, u x ^ 2 * kz o
  rw [sum_comm (f := fun i j => u j^2*(1/‖x j-x i‖))] at B
  --> B : … ≤ (… + ∑ y, ∑ x_1, u y ^ 2 * (1 / ‖x y - x x_1‖)) / 2 + ∑ x, u x ^ 2 * kz o
  simp only [← mul_sum] at B
  --> B : … ≤ (∑ x_1, u x_1 ^ 2 * ∑ i, 1 / ‖x x_1 - x i‖ + ∑ x_1, u x_1 ^ 2 * ∑ i, 1 / ‖x x_1 - x i‖) / 2 + ∑ x, u x ^ 2 * kz o
  unfold CC; /-> ⊢ … - ∑ a ∈ II o, ∑ b ∈ II o, am a 2 * softCoulomb (1 / √(al a + al b)) ‖pt a - pt b‖ * am b 2 ≤ ∑ i, u i ^ 2 * ∑ j, 1 / ‖x i - x j‖ -/ linarith
lemma compare (nv : List (ℝ × Space)) (hn : ∀ y, 0 ≤ VN nu y) (ha : ∀ i ∈ II o, 0 < al i) (hm : ∀ i ∈ II o, 0 ≤ am i 3) (hw : 0 < wid o)
    (H : ∀ᵐ x, 0 ≤ QQ o x - ww o x*(VN nu x+kz o) + 2*(√(ww o x)*PP o x) - VN nu x + VN nv x + eps o) :
    (molecule N up nv).groundEnergy ≤ (molecule N up nu).groundEnergy + (nuclearRepulsion nv - nuclearRepulsion nu + CC o + N*eps o) + ∑ a ∈ II o, am a 3 * (2*pen (sh a) (al a)) := by
  have w0 (x) : 0 ≤ ww o x := add_nonneg (sq_nonneg _) (sum_nonneg fun i h => mul_nonneg (hm i h) (Real.exp_pos _).le)
  have tw : Trial (ww o) := (show ∀ f g : Space → ℝ, Trial f → Trial g → Trial fun x => f x^2+g x from fun f g _ _ => by fun_prop) _ _ (tuu ha 0) (tuu ha 3)
  obtain ⟨A, hA⟩ := tw.rapid.decay 0
  --> A : ℝ;  hA : ∀ (x : Space), (1 + ‖x‖) ^ 0 * |ww o x| ≤ A
  obtain ⟨B, hB⟩ := ((show ∀ f, Trial f → Rapid (gradSq f) from fun f _ => by unfold gradSq; fun_prop) _ tw).decay 0
  --> B : ℝ;  hB : ∀ (x : Space), (1 + ‖x‖) ^ 0 * |gradSq (ww o) x| ≤ B
  simp only [pow_zero, one_mul, abs_le] at hA hB
  --> hA : ∀ (x : Space), -A ≤ ww o x ∧ ww o x ≤ A
  --> hB : ∀ (x : Space), -B ≤ gradSq (ww o) x ∧ gradSq (ww o) x ≤ B
  have sw := sww o
  --> sw : ContDiff ℝ (↑⊤) (ww o)
  have dw := sw.differentiable (by simp)
  --> dw : Differentiable ℝ (ww o)
  refine le_of_forall_pos_le_add fun ε he => ?_
  --> ε : ℝ;  he : 0 < ε  ⊢ (molecule N up nv).groundEnergy ≤ … + ε
  obtain ⟨δ, d0, hd⟩ := station (up := up) (nu := nu) (F := fun x : Config N => ∑ i, ww o (x i)) (by fun_prop) (fun σ x => Equiv.sum_comp σ fun i => ww o (x i)) (B := ∑ i : Fin N, B/2) (fun x => sum_nonneg fun _ _ => w0 _) (fun x => sum_le_sum fun i _ => (hA (x i)).2) (fun x => by
    --> x : Config N  ⊢ dens 0 (fun x => ∑ i, ww o (x i)) x ≤ ∑ i, B / 2
    simp only [dens, gradSqOf, pd_sum (u := fun i (x : Config N) => ww o (x i)) (x := x) univ (fun _ _ => by fun_prop), pd_particle _ _ _ (dw _), sum_ite_eq', mem_univ, if_true, Pi.zero_apply, zero_mul, add_zero]
    --> ⊢ ∑ x_1, (∑ x_2, pd (unit x_2) (ww o) (x x_1) ^ 2) / 2 ≤ ∑ i, B / 2
    gcongr with i; exact (hB (x i)).2) (half_pos he)
  --> δ : ℝ;  d0 : δ > 0
  --> hd : ∀ (f : (Fin N → Space) → ℝ), Test f → Pauli up f → ∫ (x : Fin N → Space), f x ^ 2 = 1 → ∫ (x : Config N), dens (UU N up nu) f x ≤ δ → ∫ (x : Config N), bd (UU N up nu) (fun x => (∑ i, ww o (x i)) * f x) f x ≤ ε / 2
  have := mt ((regular_molecule N up nu).le_groundEnergy_iff_states (E := (molecule N up nu).groundEnergy + min δ (ε/2))).2 (by linarith [lt_min d0 (half_pos he)])
  --> this : ¬∀ (ψ : (Fin N → Space) → ℝ), (molecule N up nu).IsState ψ → (molecule N up nu).groundEnergy + min δ (ε / 2) ≤ (molecule N up nu).energy ψ
  push Not at this
  --> this : ∃ ψ, (molecule N up nu).IsState ψ ∧ (molecule N up nu).energy ψ < …
  obtain ⟨ψ, st, hE⟩ := this
  --> ψ : (Fin N → Space) → ℝ;  st : (molecule N up nu).IsState ψ
  --> hE : (molecule N up nu).energy ψ < (molecule N up nu).groundEnergy + min δ (ε / 2)
  have ht : Test ψ := ⟨st.1, st.2.1⟩
  have h1 := st.2.2.2
  --> h1 : ∫ (x : Fin N → Space), ψ x ^ 2 = 1
  have v := (regular_molecule N up nv).le_groundEnergy_iff_states.1 le_rfl ψ st
  --> v : (molecule N up nv).groundEnergy ≤ (molecule N up nv).energy ψ
  have s := hd ψ ht st.2.2.1 h1 (by rw [dens_eq ht, h1]; /-> ⊢ (molecule N up nu).energy ψ - (molecule N up nu).groundEnergy * 1 ≤ δ -/ linarith [min_le_left δ (ε/2)])
  --> s : ∫ (x : Config N), bd (UU N up nu) (fun x => (∑ i, ww o (x i)) * ψ x) ψ x ≤ ε / 2
  have e := bd_sum univ (fun _ => 1) (wUU (up := up) (nu := nu)) (tmul sw ht) ht
  --> e : ∫ (x : Config N), bd (UU N up nu) (fun x => ∑ i, 1 * (ww o (x i) * ψ x)) ψ x = ∑ i, 1 * ∫ (x : Config N), bd (UU N up nu) (fun x => ww o (x i) * ψ x) ψ x
  simp only [one_mul, ← sum_mul] at e
  --> e : ∫ (x : Config N), bd (UU N up nu) (fun x => (∑ i, ww o (x i)) * ψ x) ψ x = ∑ x, ∫ (x_1 : Config N), bd (UU N up nu) (fun x_2 => ww o (x_2 x) * ψ x_2) ψ x_1
  obtain ⟨wQ, T⟩ := total (up := up) hn ha hm ht st.2.2.1 h1
  --> wQ : Weight (QQ o)
  --> T : ∑ i, ∫ (x : Config N), QQ o (x i) * ψ x ^ 2 ≤ ∑ i, LL up nu ψ i (ww o) + ∑ a ∈ II o, am a 3 * (2 * pen (sh a) (al a))
  simp only [LL, sum_sub_distrib] at T
  --> T : … ≤ ((∑ x, ∫ (x_1 : Config N), bd (UU N up nu) (fun x_2 => ww o (x_2 x) * ψ x_2) ψ x_1) - ∑ x, ∫ (x_1 : Config N), Ui nu x x_1 * (ww o (x_1 x) * ψ x_1 ^ 2)) + …
  set C := nuclearRepulsion nv - nuclearRepulsion nu + CC o + N*eps o with hC
  --> ⊢ (molecule N up nv).groundEnergy ≤ (molecule N up nu).groundEnergy + C + … + ε
  have iE (l) : Integrable fun x => kinetic (molecule N up l).mass ψ x + (molecule N up l).potential x * ψ x^2 := by fun_prop
  have i1 : Integrable fun x => C*ψ x^2 := by fun_prop
  have i2 := integrable_finsetSum univ fun i _ => iW wQ ht i
  --> i2 : Integrable (fun a => ∑ i, QQ o (a i) * ψ a ^ 2) volume
  have i3 := integrable_finsetSum univ fun i _ => iU (nu := nu) sw ht i
  --> i3 : Integrable (fun a => ∑ i, Ui nu i a * (ww o (a i) * ψ a ^ 2)) volume
  have M := integral_mono_ae (iE nv) ((((iE nu).add i1).add i2).add i3) (by
    --> ⊢ (fun x => kinetic (molecule N up nv).mass ψ x + (molecule N up nv).potential x * ψ x ^ 2) ≤ᵐ[volume] (((fun x => kinetic (molecule N up nu).mass ψ x + (molecule N up nu).potential x * ψ x ^ 2) + fun x => C * ψ x ^ 2) + fun a => ∑ i, QQ o (a i) * ψ a ^ 2) + fun a => ∑ i, Ui nu i a * (ww o (a i) * ψ a ^ 2)
    filter_upwards [ae_distinct, ae_all_iff.2 (ae_particle (N := N) H)] with x hx h
    --> x : Fin N → Space;  hx : ∀ (i j : Fin N), i ≠ j → x i ≠ x j
    --> h : ∀ (i : Fin N), 0 ≤ QQ o (x i) - ww o (x i) * (VN nu (x i) + kz o) + 2 * (√(ww o (x i)) * PP o (x i)) - VN nu (x i) + VN nv (x i) + eps o
    --> ⊢ kinetic (molecule N up nv).mass ψ x + (molecule N up nv).potential x * ψ x ^ 2 ≤ ((((fun x => kinetic (molecule N up nu).mass ψ x + (molecule N up nu).potential x * ψ x ^ 2) + fun x => C * ψ x ^ 2) + fun a => ∑ i, QQ o (a i) * ψ a ^ 2) + fun a => ∑ i, Ui nu i a * (ww o (a i) * ψ a ^ 2)) x
    have p := pair ha hw (fun i => √(ww o (x i))) (fun _ => Real.sqrt_nonneg _) x hx
    --> p : 2 * ∑ i, √(ww o (x i)) * PP o (x i) - ∑ i, √(ww o (x i)) ^ 2 * kz o - CC o ≤ ∑ i, √(ww o (x i)) ^ 2 * ∑ j, 1 / ‖x i - x j‖
    have q := sum_nonneg (s := univ) fun i _ => h i
    --> q : 0 ≤ ∑ i, (QQ o (x i) - ww o (x i) * (VN nu (x i) + kz o) + 2 * (√(ww o (x i)) * PP o (x i)) - VN nu (x i) + VN nv (x i) + eps o)
    simp only [Real.sq_sqrt (w0 _)] at p
    --> p : 2 * ∑ i, √(ww o (x i)) * PP o (x i) - ∑ x_1, ww o (x x_1) * kz o - CC o ≤ ∑ x_1, ww o (x x_1) * ∑ j, 1 / ‖x x_1 - x j‖
    simp only [mul_add, sum_add_distrib, sum_sub_distrib, ← mul_sum, sum_const, card_fin, nsmul_eq_mul] at q
    --> q : 0 ≤ ∑ x_1, QQ o (x x_1) - (∑ x_1, ww o (x x_1) * VN nu (x x_1) + ∑ x_1, ww o (x x_1) * kz o) + 2 * ∑ i, √(ww o (x i)) * PP o (x i) - ∑ x_1, VN nu (x x_1) + ∑ x_1, VN nv (x x_1) + ↑N * eps o
    have r (i) : Ui nu i x * (ww o (x i)*ψ x^2) = (ww o (x i) * ∑ j, 1/‖x i-x j‖ - ww o (x i)*VN nu (x i))*ψ x^2 := by unfold Ui; /-> ⊢ (∑ j, 1 / ‖x i - x j‖ - VN nu (x i)) * (ww o (x i) * ψ x ^ 2) = … -/ ring
    have c (l) : coulomb l x = ∑ i, (∑ j ∈ Iio i, 1/‖x i-x j‖ - VN l (x i)) := rfl
    simp only [Pi.add_apply, r, ← sum_mul, molecule, c, sum_sub_distrib, hC]
    linear_combination ψ x^2 * p + ψ x^2 * q)
  --> M : ∫ (x : Fin N → Space), kinetic (molecule N up nv).mass ψ x + (molecule N up nv).potential x * ψ x ^ 2 ≤ ∫ (x : Fin N → Space), ((((fun x => kinetic (molecule N up nu).mass ψ x + (molecule N up nu).potential x * ψ x ^ 2) + fun x => C * ψ x ^ 2) + fun a => ∑ i, QQ o (a i) * ψ a ^ 2) + fun a => ∑ i, Ui nu i a * (ww o (a i) * ψ a ^ 2)) x
  rw [integral_add' (((iE nu).add i1).add i2) i3, integral_add' ((iE nu).add i1) i2, integral_add' (iE nu) i1, integral_const_mul, h1, integral_finsetSum _ fun i _ => iW wQ ht i, integral_finsetSum _ fun i _ => iU sw ht i] at M
  --> M : … ≤ ((∫ (a : Fin N → Space), kinetic (molecule N up nu).mass ψ a + (molecule N up nu).potential a * ψ a ^ 2) + C * 1 + ∑ i, ∫ (a : Config N), QQ o (a i) * ψ a ^ 2) + ∑ i, ∫ (a : Config N), Ui nu i a * (ww o (a i) * ψ a ^ 2)
  unfold Particles.energy at v hE
  --> hE : ∫ (x : Fin N → Space), kinetic (molecule N up nu).mass ψ x + (molecule N up nu).potential x * ψ x ^ 2 < …
  --> v : (molecule N up nv).groundEnergy ≤ ∫ (x : Fin N → Space), kinetic (molecule N up nv).mass ψ x + (molecule N up nv).potential x * ψ x ^ 2
  linarith [min_le_right δ (ε/2)]
end QM
end
end

-- Module Fi
section
noncomputable section
namespace QM
open Finset Numerics
def rest : List (ℝ × Space) := (List.range 56).map fun m => (nu0 m, nuc m)
lemma perm_ins (a) : (rest.take 51 ++ a :: rest.drop 51).Perm (a :: rest) := List.perm_middle.trans (by rw [List.take_append_drop])
lemma perm0 : nuclei.Perm ((1, pt 200) :: rest) := by
  have : nuclei = rest.take 51 ++ (1, pt 200) :: rest.drop 51 := rfl
  rw [this]; /-> ⊢ (List.take 51 rest ++ (1, pt 200) :: List.drop 51 rest).Perm ((1, pt 200) :: rest) -/ exact perm_ins _
lemma perm1 : moved.Perm ((1, pt 600) :: rest) := by
  have : moved = rest.take 51 ++ (1, pt 600) :: rest.drop 51 := rfl
  rw [this]; /-> ⊢ (List.take 51 rest ++ (1, pt 600) :: List.drop 51 rest).Perm ((1, pt 600) :: rest) -/ exact perm_ins _
lemma rep_perm {a b : List (ℝ × Space)} (h : a.Perm b) : nuclearRepulsion a = nuclearRepulsion b := by
  induction h with
  | nil => rfl
  | cons x h ih => simp only [nuclearRepulsion, ih, (h.map _).sum_eq]
  | swap x y l => simp only [nuclearRepulsion, List.map_cons, List.sum_cons, norm_sub_rev x.2 y.2]; ring
  | trans _ _ a b => exact a.trans b
lemma vrest (x) : (rest.map fun n => n.1/‖x-n.2‖).sum = V0 x := by rw [rest, List.map_map]; /-> ⊢ (List.map ((fun n => n.1 / ‖x - n.2‖) ∘ fun m => (nu0 m, nuc m)) (List.range 56)).sum = V0 x -/ rfl
lemma of_perm {l : List (ℝ × Space)} {i} (h : l.Perm ((1,pt i) :: rest)) : (∀ x, VN l x = 1/‖x-pt i‖+V0 x) ∧ nuclearRepulsion l = rep i + nuclearRepulsion rest := by
  refine ⟨fun x => by rw [VN, (h.map _).sum_eq, List.map_cons, List.sum_cons, vrest], ?_⟩
  --> ⊢ nuclearRepulsion l = rep i + nuclearRepulsion rest
  rw [rep_perm h, nuclearRepulsion]; simp only [one_mul, vrest, add_left_inj]
  --> ⊢ V0 (pt i) = rep i
  refine sum_congr rfl fun m hm => ?_
  --> m : ℕ;  hm : m ∈ range 56  ⊢ nu0 m / ‖pt i - nuc m‖ = nu0 m / dst m (px i) (py i) (pz i)
  rw [dst_eq, ← pt_nuc (.inl rfl) (mem_range.1 hm), zero_add]; /-> ⊢ nu0 m / ‖pt i - pt m‖ = nu0 m / ‖!₂[px i, py i, pz i] - pt m‖ -/ rfl
lemma one_side (h : Nu.Facts) (s) (hs : s < 2) {a b : List (ℝ × Space)} (ha : a.Perm ((1,pt (400*s+200)) :: rest)) (hb : b.Perm ((1,pt (600-400*s)) :: rest)) :
    (molecule 216 108 b).groundEnergy - (molecule 216 108 a).groundEnergy ≤ rep (600-400*s) - rep (400*s+200) + cost (400*s) := by
  have k := ok_of h hs
  --> k : Ok (400 * s)
  obtain ⟨a1,a2⟩ := of_perm ha
  --> a1 : ∀ (x : Space), VN a x = 1 / ‖x - pt (400 * s + 200)‖ + V0 x
  --> a2 : nuclearRepulsion a = rep (400 * s + 200) + nuclearRepulsion rest
  obtain ⟨b1,b2⟩ := of_perm hb
  --> b1 : ∀ (x : Space), VN b x = 1 / ‖x - pt (600 - 400 * s)‖ + V0 x
  --> b2 : nuclearRepulsion b = rep (600 - 400 * s) + nuclearRepulsion rest
  have C := QM.compare (N := 216) (up := 108) (nu := a) b (fun x => by rw [a1]; exact add_nonneg (by positivity) (sum_nonneg fun m h => div_nonneg (k.z m (mem_range.1 h)).1 (norm_nonneg _))) (fun i h => (k.mem h).a) (fun i h => (k.mem h).m) (h.2.1 s hs).2.2.2.2.1 (by
    --> ⊢ ∀ᵐ (x : Space), 0 ≤ QQ (400 * s) x - ww (400 * s) x * (VN a x + kz (400 * s)) + 2 * (√(ww (400 * s) x) * PP (400 * s) x) - VN a x + VN b x + eps (400 * s)
    filter_upwards [ae_all_iff.2 fun i => (volume : Measure Space).ae_ne (pt i)] with x hx
    --> x : Space;  hx : ∀ (i : ℕ), x ≠ pt i
    have := phi_ok h hs x fun i => norm_sub_pos_iff.2 (hx i)
    --> this : 0 ≤ Phi (400 * s) x
    rw [a1,b1]; unfold Phi at this; /-> this : 0 ≤ QQ (400 * s) x - ww (400 * s) x * (1 / ‖x - pt (400 * s + 200)‖ + V0 x + kz (400 * s)) + 2 * (√(ww (400 * s) x) * PP (400 * s) x) - 1 / ‖x - pt (400 * s + 200)‖ + 1 / ‖x - pt (600 - 400 * s)‖ + eps (400 * s)  ⊢ 0 ≤ QQ (400 * s) x - ww (400 * s) x * (1 / ‖x - pt (400 * s + 200)‖ + V0 x + kz (400 * s)) + … - (1 / ‖x - pt (400 * s + 200)‖ + V0 x) + (1 / ‖x - pt (600 - 400 * s)‖ + V0 x) + eps (400 * s) -/ linarith)
  --> C : (molecule 216 108 b).groundEnergy ≤ (molecule 216 108 a).groundEnergy + (nuclearRepulsion b - nuclearRepulsion a + CC (400 * s) + ↑216 * eps (400 * s)) + ∑ a ∈ II (400 * s), am a 3 * (2 * pen (sh a) (al a))
  have e (i j) : softCoulomb (1/√(al i+al j)) ‖pt i-pt j‖ = kern i j := by
    rw [softCoulomb_eq_boys, EuclideanSpace.real_norm_sq_eq, Fin.sum_univ_three]; /-> ⊢ 2 * (1 / √(al i + al j)) / √Real.pi * boys 0 ((1 / √(al i + al j)) ^ 2 * ((pt i - pt j).ofLp 0 ^ 2 + (pt i - pt j).ofLp 1 ^ 2 + (pt i - pt j).ofLp 2 ^ 2)) = kern i j -/ rfl
  simp only [CC, e, k.sum, Nat.cast_ofNat] at C
  simp only [cost, Numerics.row]; linarith
lemma both (h : Nu.Facts) : quantity ≤ rep 600-rep 200+cost 0 ∧ -quantity ≤ rep 200-rep 600+cost 400 := by
  rw [quantity, neg_sub]
  --> ⊢ (molecule 216 108 moved).groundEnergy - (molecule 216 108 nuclei).groundEnergy ≤ rep 600 - rep 200 + cost 0 ∧ (molecule 216 108 nuclei).groundEnergy - (molecule 216 108 moved).groundEnergy ≤ rep 200 - rep 600 + cost 400
  exact ⟨one_side h 0 (by simp) perm0 perm1, one_side h 1 (by simp) perm1 perm0⟩
end QM
end
end

-- Module Main
def Main.Facts : Prop :=
  ((((((Numerics.«rep» (600 : ℕ)) - (Numerics.«rep» (200 : ℕ))) + (Numerics.«cost» (0 : ℕ)))) < (17.35610 : ℝ)) ∧ (((((Numerics.«rep» (200 : ℕ)) - (Numerics.«rep» (600 : ℕ))) + (Numerics.«cost» (400 : ℕ)))) < (17.35956 : ℝ))) ∧
  True
theorem Facts.Nu (h : _root_.Facts) : Nu.Facts :=
  ⟨h.1, h.2.1, h.2.2.1, h.2.2.2.1, trivial⟩
theorem Facts.Main (h : _root_.Facts) : Main.Facts :=
  ⟨h.2.2.2.2.1, trivial⟩
section
theorem main : Facts → Claim (-17.35956) ∧ ¬Claim (17.35610) := by
  intro h
  --> h : Facts
  obtain ⟨a,b⟩ := QM.both h.Nu
  --> a : quantity ≤ Numerics.rep 600 - Numerics.rep 200 + Numerics.cost 0
  --> b : -quantity ≤ Numerics.rep 200 - Numerics.rep 600 + Numerics.cost 400
  obtain ⟨c,d⟩ := h.Main.1
  --> c : Numerics.rep 600 - Numerics.rep 200 + Numerics.cost 0 < 17.35610
  --> d : Numerics.rep 200 - Numerics.rep 600 + Numerics.cost 400 < 17.35956
  unfold Claim
  --> ⊢ -17.35956 ≤ quantity ∧ ¬17.35610 ≤ quantity
  exact ⟨by linarith, not_le.2 (by linarith)⟩
end
```
